# The shift of BeBH₂⁺ in a weak magnetic field: bounds proved in Lean

## Problem

I want rigorous lower and upper bounds on the change in the energy of the ion BeBH₂⁺ (SMILES [BeH][BH+]) when a magnetic field is switched on, in hartree. The field is uniform, along z, and of strength 0.017 in atomic units (one unit is 235,052 tesla). The change is the lowest energy with the field minus the lowest without it. In both, half of the spins point along z and half against it, so only the electrons' motion contributes. Otherwise the Hamiltonian is the nonrelativistic Coulomb one, with fixed point nuclei, and the energy includes their repulsion. The Lean file below gives their positions in bohr.

## Result

The exact value is between -0.304039 and 0.30403901.

## The claim in Lean 4

```lean
import Mathlib

open MeasureTheory

abbrev Space := EuclideanSpace ℝ (Fin 3)

/-- `N` quantum particles: their masses, their potential energy, and a condition on their wave function. -/
structure Particles (N : ℕ) where
  mass : Fin N → ℝ
  potential : (Fin N → Space) → ℝ
  Allowed : ((Fin N → Space) → ℝ) → Prop

def Particles.IsState {N : ℕ} (S : Particles N) (ψ : (Fin N → Space) → ℝ) : Prop :=
  ContDiff ℝ (⊤ : ℕ∞) ψ ∧ HasCompactSupport ψ ∧ S.Allowed ψ ∧ ∫ x, ψ x ^ 2 = 1

noncomputable def kinetic {N : ℕ} (mass : Fin N → ℝ) (ψ : (Fin N → Space) → ℝ)
    (x : Fin N → Space) : ℝ :=
  ∑ i, ∑ k, fderiv ℝ ψ x (Pi.single i (EuclideanSpace.single k 1)) ^ 2 / (2 * mass i)

noncomputable def Particles.energy {N : ℕ} (S : Particles N) (ψ : (Fin N → Space) → ℝ) : ℝ :=
  ∫ x, (kinetic S.mass ψ x + S.potential x * ψ x ^ 2)

noncomputable def Particles.groundEnergy {N : ℕ} (S : Particles N) : ℝ :=
  sInf (S.energy '' {ψ | S.IsState ψ})

/-- The Pauli principle for electrons, of which the first `up` have spin up and the rest spin down. -/
def Pauli {N : ℕ} (up : ℕ) (ψ : (Fin N → Space) → ℝ) : Prop :=
  ∀ i j : Fin N, i ≠ j → (i.val < up ↔ j.val < up) → ∀ x, ψ (x ∘ Equiv.swap i j) = -ψ x

/-- The Coulomb energy of electrons at `x`, among nuclei given as (charge, position). -/
noncomputable def coulomb {N : ℕ} (nuclei : List (ℝ × Space)) (x : Fin N → Space) : ℝ :=
  ∑ i, ((∑ j ∈ Finset.Iio i, 1 / ‖x i - x j‖) - (nuclei.map fun n => n.1 / ‖x i - n.2‖).sum)

/-- The Coulomb repulsion of the nuclei, with each pair counted once. -/
noncomputable def nuclearRepulsion : List (ℝ × Space) → ℝ
  | [] => 0
  | n :: rest => (rest.map fun m => n.1 * m.1 / ‖n.2 - m.2‖).sum + nuclearRepulsion rest

/-- `N` electrons, `up` of them with spin up, among fixed nuclei. -/
noncomputable def molecule (N up : ℕ) (nuclei : List (ℝ × Space)) : Particles N where
  mass _ := 1
  potential x := coulomb nuclei x + nuclearRepulsion nuclei
  Allowed := Pauli up

/-- The same particles, with a further condition on their wave function. -/
def Particles.restrict {N : ℕ} (S : Particles N) (P : ((Fin N → Space) → ℝ) → Prop) : Particles N :=
  { S with Allowed := fun ψ => S.Allowed ψ ∧ P ψ }

/-- The same particles, with `V` added to their potential energy. -/
def Particles.perturb {N : ℕ} (S : Particles N) (V : (Fin N → Space) → ℝ) : Particles N :=
  { S with potential := fun x => S.potential x + V x }

/-- The energy levels, by the min-max principle. They are counted from 0, with multiplicity. -/
noncomputable def Particles.level {N : ℕ} (S : Particles N) (k : ℕ) : ℝ :=
  sInf {E | ∃ ψ : Fin (k + 1) → (Fin N → Space) → ℝ, ∀ c : Fin (k + 1) → ℝ, ∑ a, c a ^ 2 = 1 →
    S.IsState (∑ a, c a • ψ a) ∧ S.energy (∑ a, c a • ψ a) ≤ E}

noncomputable def mean {N : ℕ} (f ψ : (Fin N → Space) → ℝ) : ℝ :=
  ∫ x, f x * ψ x ^ 2

/-- The value of `A` in the ground state, or its least value if there are several: the lower limit of
`A ψ` as the energy of `ψ` tends to the lowest. -/
noncomputable def Particles.groundValue {N : ℕ} (S : Particles N) (A : ((Fin N → Space) → ℝ) → ℝ) : ℝ :=
  sSup {a | ∃ ε > 0, ∀ ψ, S.IsState ψ → S.energy ψ ≤ S.groundEnergy + ε → a ≤ A ψ}

/-- The lowest energy of particles of charge -1 in a magnetic field with vector potential `A`, without
their spins' energy. The wave function is complex. -/
noncomputable def Particles.magneticEnergy {N : ℕ} (S : Particles N) (A : Space → Space) : ℝ :=
  sInf {E | ∃ ψ : (Fin N → Space) → ℂ, ContDiff ℝ (⊤ : ℕ∞) ψ ∧ HasCompactSupport ψ ∧
    S.Allowed (fun x => (ψ x).re) ∧ S.Allowed (fun x => (ψ x).im) ∧ (∫ x, ‖ψ x‖ ^ 2) = 1 ∧
    E = ∫ x, ((∑ i, ∑ k, ‖fderiv ℝ ψ x (Pi.single i (EuclideanSpace.single k 1)) +
      Complex.I * (A (x i) k : ℝ) * ψ x‖ ^ 2 / (2 * S.mass i)) + S.potential x * ‖ψ x‖ ^ 2)}

/-- The lowest energy in a uniform field `B` along z, if `up` of the `N` electrons have spin along it. -/
noncomputable def energyInField (B : ℝ) (N up : ℕ) (nuclei : List (ℝ × Space)) : ℝ :=
  (molecule N up nuclei).magneticEnergy (fun r => !₂[-B * r 1 / 2, B * r 0 / 2, 0]) +
    B * ((up : ℝ) - (N : ℝ) / 2)

noncomputable def nuclei : List (ℝ × Space) :=
  [(4, !₂[-1.996, 0, 0]), (5, !₂[1.699, 0, 0]), (1, !₂[-4.46, 0, 0]),
   (1, !₂[3.947, 0, 0])]

noncomputable def quantity : ℝ :=
  energyInField 0.017 10 5 nuclei - (molecule 10 5 nuclei).groundEnergy

def Claim (bound : ℝ) : Prop :=
  bound ≤ quantity
```

No numerical facts are assumed, so `Facts` below is just `True`.

## Proof

Comments that start with `-->` or `/->` are Lean's own output: what is new in the first goal and its hypotheses before the next tactic, apart from very long entries. In them, … is a subterm that hasn't changed since that goal or hypothesis was last shown.

```lean
set_option maxHeartbeats 1000000
noncomputable section
open Real Finset
abbrev X := Fin 10 → Space
abbrev J := Fin 10 × Fin 3
def bb (p:J) : X := Pi.single p.1 (EuclideanSpace.single p.2 1)
section
variable {F:Type} [NormedAddCommGroup F] [NormedSpace ℝ F]
def D (f:X→F) (x:X) (p:J) := fderiv ℝ f x (bb p)
notation "Sm" => ContDiff ℝ ((⊤:ℕ∞):WithTop ℕ∞)
lemma Dc {f:X→F} (h:Sm f) : Continuous (D f) :=
  continuous_pi fun _ => (h.continuous_fderiv (by simp)).clm_apply continuous_const
lemma Dh {f:X→F} (h:Sm f) (x p) : HasDerivAt (fun t:ℝ => f (x+t•bb p)) (D f x p) 0 :=
  (h.differentiable (by simp) x).hasFDerivAt.hasLineDerivAt _
lemma De {f:X→F} (h:Sm f) {x p d} (g:HasDerivAt (fun t:ℝ => f (x+t•bb p)) d 0) : D f x p=d := (Dh h x p).unique g
end
@[fun_prop] lemma smo : Sm (fun x:ℝ => (x:ℂ)) := Complex.ofRealCLM.contDiff
def Sy (f:X→ℝ) := ∀ i j:Fin 10, (i.val<5 ↔ j.val<5) → ∀ x:X, f (x ∘ Equiv.swap i j)=f x
def Ad (f:X→ℂ) := Sm f ∧ HasCompactSupport f ∧ Pauli 5 (fun x => (f x).re) ∧ Pauli 5 (fun x => (f x).im)
def kk (A:X→J→ℝ) (f:X→ℂ) (x p) := ‖D f x p+Complex.I*(A x p:ℝ)*f x‖^2
def en (A:X→J→ℝ) (V:X→ℝ) (f:X→ℂ) (x) := ∑ p,kk A f x p+V x*‖f x‖^2
def P (A V) := ∀ f,Ad f → 0 ≤ ∫ x,en A V f x
lemma vi {V:X→ℝ} {f} (v:LocallyIntegrable V) (h:Ad f) : Integrable fun x => V x*‖f x‖^2 :=
  v.integrable_smul_right_of_hasCompactSupport (h.1.continuous.norm.pow 2) (h.2.1.comp_left (g:=fun z:ℂ => ‖z‖^2) (by simp))
lemma ni {f} (h:Ad f) : Integrable fun x => ‖f x‖^2 := by simpa using vi (locallyIntegrable_const 1) h
lemma ei {A V f} (a:Continuous A) (v:LocallyIntegrable V) (h:Ad f) : Integrable (en A V f) := by
  refine Integrable.add ?_ (vi v h)
  --> ⊢ Integrable (fun x => ∑ p, kk A f x p) volume
  have := Dc h.1
  --> this : Continuous (D f)
  have := h.1.continuous
  --> this : Continuous f
  apply Continuous.integrable_of_hasCompactSupport (by unfold kk; /-> ⊢ Continuous fun x => ∑ p, ‖D f x p + Complex.I * ↑(A x p) * f x‖ ^ 2 -/ fun_prop)
  --> ⊢ HasCompactSupport fun x => ∑ p, kk A f x p
  refine HasCompactSupport.intro h.2.1 fun x hx => ?_
  --> x : X;  hx : x ∉ tsupport f  ⊢ ∑ p, kk A f x p = 0
  simp [kk,D,image_eq_zero_of_notMem_tsupport hx,fderiv_of_notMem_tsupport ℝ hx]
def M (a:X→J→ℝ) (c:X→ℝ) := Continuous a ∧ Continuous c ∧ ∀ A V,Continuous A → LocallyIntegrable V → P A V → P (A+a) (V+c)
lemma M.add {a b c d} (h:M a c) (g:M b d) : M (a+b) (c+d) := by
  refine ⟨h.1.add g.1,h.2.1.add g.2.1,fun A V a v p => ?_⟩
  --> h : M a✝ c;  A : X → J → ℝ;  V : X → ℝ;  a : Continuous A;  v : LocallyIntegrable V volume;  p : P A V
  --> ⊢ P (A + (a✝ + b)) (V + (c + d))
  rw [←add_assoc,←add_assoc]
  --> ⊢ P (A + a✝ + b) (V + c + d)
  exact g.2.2 _ _ (a.add h.1) (v.add h.2.1.locallyIntegrable) (h.2.2 A V a v p)
lemma Ms {ι:Type} (s:Finset ι) {a:ι→X→J→ℝ} {c:ι→X→ℝ} (h:∀ i∈s,M (a i) (c i)) : M (∑ i∈s,a i) (∑ i∈s,c i) := by
  classical
  induction s using Finset.induction with
  --> h : ∀ i ∈ ∅, M (a i) (c i)  ⊢ M (∑ i ∈ ∅, a i) (∑ i ∈ ∅, c i)
  | empty => exact ⟨continuous_const,continuous_const,by simp⟩
  | insert i s n ih =>
    --> i : ι;  n : i ∉ s;  ih : (∀ i ∈ s, M (a i) (c i)) → M (∑ i ∈ s, a i) (∑ i ∈ s, c i)
    --> h : ∀ i_1 ∈ insert i s, M (a i_1) (c i_1)  ⊢ M (∑ i ∈ insert i s, a i) (∑ i ∈ insert i s, c i)
    rw [sum_insert n,sum_insert n]
    --> ⊢ M (a i + ∑ x ∈ s, a x) (c i + ∑ x ∈ s, c x)
    exact (h i (by simp)).add (ih fun j hj => h j (by simp [hj]))
lemma M.eq {a b c d} (h:M a c) (e:∀ x p,a x p=b x p) (f:∀ x,c x=d x) : M b d := by
  rwa [←funext₂ e,←funext f]
lemma ns (z:ℂ) : ‖z‖^2=z.re^2+z.im^2 := by rw [Complex.sq_norm,Complex.normSq_apply]; ring
lemma pert (z w d e:ℝ) (h:|d| ≤ e) (g:e ≤ 1) : (z+d*w)^2 ≤ (1+e)*z^2+2*e*w^2 := by
  obtain ⟨a,b⟩ := abs_le.1 h
  --> a : -e ≤ d;  b : d ≤ e
  have : d^2 ≤ e := by nlinarith
  nlinarith [mul_nonneg (sub_nonneg.2 a) (sq_nonneg (z-w)),mul_nonneg (sub_nonneg.2 b) (sq_nonneg (z+w)),mul_nonneg (sub_nonneg.2 this) (sq_nonneg w)]
lemma Mc {a:X→J→ℝ} {c:X→ℝ} (ha:Continuous a) (hc:Continuous c)
 (h:∀ K:Set X,IsCompact K → ∀ e>0,∃ b d,M b d ∧ ∀ x∈K,(∀ p,|b x p-a x p| ≤ e) ∧ d x ≤ c x+e) : M a c := by
  refine ⟨ha,hc,fun A V hA v p f hf => ?_⟩
  --> A : X → J → ℝ;  V : X → ℝ;  hA : Continuous A;  v : LocallyIntegrable V volume;  p : P A V;  f : X → ℂ
  --> hf : Ad f  ⊢ 0 ≤ ∫ (x : X), en (A + a) (V + c) f x
  have I := ei (hA.add ha) (v.add hc.locallyIntegrable) hf
  --> I : Integrable (en (A + a) (V + c) f) volume
  have I2 := ei (hA.add ha) (locallyIntegrable_const 61) hf
  --> I2 : Integrable (en (A + a) (fun x => 61) f) volume
  have key : Set.Ioo (0:ℝ) 1 ⊆ {e | 0 ≤ 1*(∫ x,en (A+a) (V+c) f x)+e*∫ x,en (A+a) (fun _ => 61) f x} := by
    intro e he
    --> e : ℝ;  he : e ∈ Set.Ioo 0 1
    --> ⊢ e ∈ {e | 0 ≤ (1 * ∫ (x : X), en (A + a) (V + c) f x) + e * ∫ (x : X), en (A + a) (fun x => 61) f x}
    obtain ⟨b,d,m,H⟩ := h _ hf.2.1 e he.1
    --> b : X → J → ℝ;  d : X → ℝ;  m : M b d
    --> H : ∀ x ∈ tsupport f, (∀ (p : J), |b x p - a x p| ≤ e) ∧ d x ≤ c x + e
    refine (m.2.2 A V hA v p f hf).trans ?_
    --> ⊢ ∫ (x : X), en (A + b) (V + d) f x ≤ …
    rw [←integral_const_mul,←integral_const_mul,←integral_add (I.const_mul _) (I2.const_mul _)]
    --> ⊢ ∫ (x : X), en (A + b) (V + d) f x ≤ ∫ (a_1 : X), 1 * en (A + a) (V + c) f a_1 + e * en (A + a) (fun x => 61) f a_1
    refine integral_mono (ei (hA.add m.1) (v.add m.2.1.locallyIntegrable) hf) ((I.const_mul _).add (I2.const_mul _)) fun x => ?_
    --> x : X  ⊢ en (A + b) (V + d) f x ≤ 1 * en (A + a) (V + c) f x + e * en (A + a) (fun x => 61) f x
    by_cases hx:x∈tsupport f
    --> hx : x ∈ tsupport f
    · have k (p) : kk (A+b) f x p ≤ (1+e)*kk (A+a) f x p+2*e*‖f x‖^2 := by
        have q := fun z w => pert z w _ e ((H x hx).1 p) he.2.le
        --> q : ∀ (z w : ℝ), (z + (b x p - a x p) * w) ^ 2 ≤ (1 + e) * z ^ 2 + 2 * e * w ^ 2
        have q1 := q ((D f x p).re-(A x p+a x p)*(f x).im) (-(f x).im)
        --> q1 : ((D f x p).re - (A x p + a x p) * (f x).im + (b x p - a x p) * -(f x).im) ^ 2 ≤ (1 + e) * ((D f x p).re - (A x p + a x p) * (f x).im) ^ 2 + 2 * e * (-(f x).im) ^ 2
        have q2 := q ((D f x p).im+(A x p+a x p)*(f x).re) (f x).re
        --> q2 : ((D f x p).im + (A x p + a x p) * (f x).re + (b x p - a x p) * (f x).re) ^ 2 ≤ (1 + e) * ((D f x p).im + (A x p + a x p) * (f x).re) ^ 2 + 2 * e * (f x).re ^ 2
        simp [kk,ns]; /-> ⊢ ((D f x p).re + -((A x p + b x p) * (f x).im)) ^ 2 + ((D f x p).im + (A x p + b x p) * (f x).re) ^ 2 ≤ (1 + e) * (((D f x p).re + -((A x p + a x p) * (f x).im)) ^ 2 + ((D f x p).im + (A x p + a x p) * (f x).re) ^ 2) + 2 * e * ((f x).re ^ 2 + (f x).im ^ 2) -/ linarith
      have s := sum_le_sum (s:=univ) fun p _ => k p
      --> s : ∑ i, kk (A + b) f x i ≤ ∑ i, ((1 + e) * kk (A + a) f x i + 2 * e * ‖f x‖ ^ 2)
      rw [sum_add_distrib,←mul_sum] at s
      --> s : ∑ i, kk (A + b) f x i ≤ (1 + e) * ∑ i, kk (A + a) f x i + ∑ x_1, 2 * e * ‖f x‖ ^ 2
      have := mul_le_mul_of_nonneg_right (H x hx).2 (sq_nonneg ‖f x‖)
      --> this : d x * ‖f x‖ ^ 2 ≤ (c x + e) * ‖f x‖ ^ 2
      simp [en] at s ⊢; /-> s : ∑ i, kk (A + b) f x i ≤ (1 + e) * ∑ i, kk (A + a) f x i + 30 * (2 * e * ‖f x‖ ^ 2)  ⊢ ∑ p, kk (A + b) f x p + (V x + d x) * ‖f x‖ ^ 2 ≤ ∑ p, kk (A + a) f x p + (V x + c x) * ‖f x‖ ^ 2 + e * (∑ p, kk (A + a) f x p + 61 * ‖f x‖ ^ 2) -/ linarith
    --> hx : x ∉ tsupport f
    · simp [en,kk,D,image_eq_zero_of_notMem_tsupport hx,fderiv_of_notMem_tsupport ℝ hx]
  --> key : Set.Ioo 0 1 ⊆ {e | 0 ≤ (1 * ∫ (x : X), en (A + a) (V + c) f x) + e * ∫ (x : X), en (A + a) (fun x => 61) f x}
  have := closure_minimal key (isClosed_le (by fun_prop) (by fun_prop)) (a:=0) (by simp)
  --> this : 0 ∈ {e | 0 ≤ (1 * ∫ (x : X), en (A + a) (V + c) f x) + e * ∫ (x : X), en (A + a) (fun x => 61) f x}
  simpa using this
def tw (r v:X→ℝ) (f:X→ℂ) (x:X) : ℂ := (r x:ℂ)*((cos (v x):ℝ)+Complex.I*(sin (v x):ℝ))*f x
lemma twa {r v f} (a:Sm r) (b:Sm v) (c:Sy r) (d:Sy v) (h:Ad f) : Ad (tw r v f) := by
  have := h.1
  --> this : ContDiff ℝ (↑⊤) f
  refine ⟨by unfold tw; fun_prop,h.2.1.mul_left,?_,?_⟩ <;>
  · intro i j n s x
    have : f (x ∘ Equiv.swap i j) = -f x := Complex.ext (h.2.2.1 i j n s x) (h.2.2.2 i j n s x)
    simp only [tw,c i j s,d i j s,this,mul_neg,Complex.neg_re,Complex.neg_im]
lemma un (t:ℝ) : ‖((cos t:ℝ)+Complex.I*(sin t:ℝ):ℂ)‖^2=1 := by
  rw [ns]; /-> ⊢ (↑(cos t) + Complex.I * ↑(sin t)).re ^ 2 + (↑(cos t) + Complex.I * ↑(sin t)).im ^ 2 = 1 -/ simp [-Complex.ofReal_cos,-Complex.ofReal_sin]
lemma twn (r v f x) : ‖tw r v f x‖^2=r x^2*‖f x‖^2 := by
  simp only [tw,norm_mul,mul_pow,un]; /-> ⊢ ‖↑(r x)‖ ^ 2 * 1 * ‖f x‖ ^ 2 = r x ^ 2 * ‖f x‖ ^ 2 -/ simp
lemma twk {r v f} (a:Sm r) (b:Sm v) (h:Sm f) (A x p) : kk A (tw r v f) x p=‖(r x:ℂ)*(D f x p+Complex.I*(A x p+D v x p:ℝ)*f x)+(D r x p:ℝ)*f x‖^2 := by
  rw [kk,De (f:=tw r v f) (by unfold tw; fun_prop) (((Dh a x p).ofReal_comp.fun_mul ((Dh b x p).cos.ofReal_comp.fun_add ((Dh b x p).sin.ofReal_comp.const_mul Complex.I))).fun_mul (Dh h x p))]
  --> ⊢ ‖(↑(D r x p) * (↑(cos (v (x + 0 • bb p))) + Complex.I * ↑(sin (v (x + 0 • bb p)))) + ↑(r (x + 0 • bb p)) * (↑(-sin (v (x + 0 • bb p)) * D v x p) + Complex.I * ↑(cos (v (x + 0 • bb p)) * D v x p))) * f (x + 0 • bb p) + ↑(r (x + 0 • bb p)) * (↑(cos (v (x + 0 • bb p))) + Complex.I * ↑(sin (v (x + 0 • bb p)))) * D f x p + Complex.I * ↑(A x p) * tw r v f x‖ ^ 2 = …
  refine Eq.trans ?_ (one_mul _)
  rw [←un (v x),←mul_pow,←norm_mul]
  --> ⊢ … = ‖(↑(cos (v x)) + Complex.I * ↑(sin (v x))) * (… + ↑(D r x p) * f x)‖ ^ 2
  congr 2
  simp [tw]; ring_nf; simp only [Complex.I_sq]; ring
lemma gau {v} (b:Sm v) (d:Sy v) : M (D v) 0 := by
  refine ⟨Dc b,continuous_const,fun A V _ _ p f h => ?_⟩
  --> A : X → J → ℝ;  V : X → ℝ;  x✝¹ : Continuous A;  x✝ : LocallyIntegrable V volume;  p : P A V
  --> f : X → ℂ;  h : Ad f  ⊢ 0 ≤ ∫ (x : X), en (A + D v) (V + 0) f x
  convert p _ (twa (r:=fun _ => 1) contDiff_const b (fun _ _ _ _ => rfl) d h) using 3
  --> x✝ : X  ⊢ en (A + D v) (V + 0) f x✝ = en A V (tw (fun x => 1) v f) x✝
  simp only [en,twk contDiff_const b h.1,twn]
  --> ⊢ ∑ p, kk (A + D v) f x✝ p + (V + 0) x✝ * ‖f x✝‖ ^ 2 = ∑ x, ‖↑1 * (D f x✝ x + Complex.I * ↑(A x✝ x + D v x✝ x) * f x✝) + ↑(D (fun x => 1) x✝ x) * f x✝‖ ^ 2 + V x✝ * (1 ^ 2 * ‖f x✝‖ ^ 2)
  simp [kk,D]
lemma Sy.c {u} (h:Sy u) (g:ℝ→ℝ) : Sy fun x => g (u x) := fun i j s x => congrArg g (h i j s x)
lemma Dm {u:X→ℝ} (a:Sm u) (c:ℝ) (x p) : D (fun x => c*u x) x p=c*D u x p := De (by fun_prop) ((Dh a x p).const_mul c)
lemma two {u v} (a:Sm u) (b:Sm v) (c:Sy u) (d:Sy v) : M (fun x p => cos (2*u x)*D v x p) (fun x => ∑ p,(D u x p^2+D v x p^2)) := by
  have := Dc a
  --> this : Continuous (D u)
  have := Dc b
  --> this : Continuous (D v)
  have := a.continuous
  --> this : Continuous u
  refine ⟨by fun_prop,by fun_prop,fun A V hA hV p f h => ?_⟩
  --> A : X → J → ℝ;  V : X → ℝ;  hA : Continuous A;  hV : LocallyIntegrable V volume;  p : P A V
  --> f : X → ℂ;  h : Ad f
  --> ⊢ 0 ≤ ∫ (x : X), en (A + fun x p => cos (2 * u x) * D v x p) (V + fun x => ∑ p, (D u x p ^ 2 + D v x p ^ 2)) f x
  have h1 := twa a.cos b (c.c cos) d h
  --> h1 : Ad (tw (fun x => cos (u x)) v f)
  have h2 := twa a.sin b.neg (c.c sin) (d.c Neg.neg) h
  --> h2 : Ad (tw (fun x => sin (u x)) (fun x => -v x) f)
  refine (add_nonneg (p _ h1) (p _ h2)).trans ?_
  --> ⊢ (∫ (x : X), en A V (tw (fun x => cos (u x)) v f) x) + ∫ (x : X), en A V (tw (fun x => sin (u x)) (fun x => -v x) f) x ≤ …
  rw [←integral_add (ei hA hV h1) (ei hA hV h2)]
  --> ⊢ ∫ (a : X), en A V (tw (fun x => cos (u x)) v f) a + en A V … a ≤ …
  refine integral_mono ((ei hA hV h1).add (ei hA hV h2)) (ei (hA.add (by fun_prop)) (hV.add (Continuous.locallyIntegrable (by fun_prop))) h) fun x => ?_
  --> x : X  ⊢ en A V (tw (fun x => cos (u x)) v f) x + en A V … x ≤ …
  have k (p) : kk A (tw (fun x => cos (u x)) v f) x p+kk A (tw (fun x => sin (u x)) (fun x => -v x) f) x p  ≤  kk (A+fun x p => cos (2*u x)*D v x p) f x p+(D u x p^2+D v x p^2)*‖f x‖^2 := by
    rw [twk a.cos b h.1,twk a.sin b.neg h.1,De a.cos (Dh a x p).cos,De a.sin (Dh a x p).sin,De b.neg (Dh b x p).neg]
    --> ⊢ ‖↑(cos (u x)) * (D f x p + Complex.I * ↑(A x p + D v x p) * f x) + ↑(-sin (u (x + 0 • bb p)) * D u x p) * f x‖ ^ 2 + ‖↑(sin (u x)) * (D f x p + Complex.I * ↑(A x p + -D v x p) * f x) + ↑(cos (u (x + 0 • bb p)) * D u x p) * f x‖ ^ 2 ≤ …
    refine (le_add_of_nonneg_right (by positivity : 0 ≤ (cos (2*u x)*D v x p)^2*‖f x‖^2)).trans_eq ?_
    --> ⊢ … + (cos (2 * u x) * D v x p) ^ 2 * ‖f x‖ ^ 2 = …
    simp [kk,ns,cos_two_mul,-Complex.ofReal_cos,-Complex.ofReal_sin,-Complex.ofReal_pow]
    ring_nf; simp only [sin_sq]; ring
  have s := sum_le_sum (s:=univ) fun p _ => k p
  --> s : ∑ i, (kk A (tw (fun x => cos (u x)) v f) x i + kk A (tw (fun x => sin (u x)) (fun x => -v x) f) x i) ≤ ∑ i, (kk (A + fun x p => cos (2 * u x) * D v x p) f x i + (D u x i ^ 2 + D v x i ^ 2) * ‖f x‖ ^ 2)
  rw [sum_add_distrib,sum_add_distrib,←sum_mul] at s
  --> s : ∑ x_1, kk A (tw (fun x => cos (u x)) v f) x x_1 + ∑ x_1, kk A … x x_1 ≤ ∑ x_1, kk … f x x_1 + (∑ i, (D u x i ^ 2 + D v x i ^ 2)) * ‖f x‖ ^ 2
  simp only [en,twn,Pi.add_apply,sin_sq]; /-> ⊢ ∑ p, kk A (tw (fun x => cos (u x)) v f) x p + V x * (cos (u x) ^ 2 * ‖f x‖ ^ 2) + (∑ p, kk A … x p + V x * ((1 - cos (u x) ^ 2) * ‖f x‖ ^ 2)) ≤ ∑ p, kk … f x p + (V x + ∑ p, (D u x p ^ 2 + D v x p ^ 2)) * ‖f x‖ ^ 2 -/ linarith
lemma sinb (t:ℝ) (h:|t| ≤ 1) : |sin t-t| ≤ t^2 := by
  have a := Complex.norm_exp_sub_one_sub_id_le (x:=t*Complex.I) (by simpa using h)
  --> a : ‖Complex.exp (↑t * Complex.I) - 1 - ↑t * Complex.I‖ ≤ ‖↑t * Complex.I‖ ^ 2
  simpa using (Complex.abs_im_le_norm _).trans a
lemma flat {u v} (a:Sm u) (b:Sm v) (c:Sy u) (d:Sy v) : M (fun x p => 2*u x*D v x p) (fun x => ∑ p,(D u x p^2+D v x p^2)) := by
  have := Dc a
  --> this : Continuous (D u)
  have := Dc b
  --> this : Continuous (D v)
  have := a.continuous
  --> this : Continuous u
  refine Mc (by fun_prop) (by fun_prop) fun K k e he => ?_
  --> K : Set X;  k : IsCompact K;  e : ℝ;  he : e > 0
  --> ⊢ ∃ b d, M b d ∧ ∀ x ∈ K, (∀ (p : J), |b x p - 2 * u x * D v x p| ≤ e) ∧ d x ≤ ∑ p, (D u x p ^ 2 + D v x p ^ 2) + e
  obtain ⟨R,r⟩ := k.exists_bound_of_continuousOn (f:=fun x => 2*u x) (by fun_prop)
  --> R : ℝ;  r : ∀ x ∈ K, ‖2 * u x‖ ≤ R
  obtain ⟨S,s⟩ := k.exists_bound_of_continuousOn (f:=fun x p => (2*u x)^2*D v x p) (Continuous.continuousOn (by fun_prop))
  --> S : ℝ;  s : ∀ x ∈ K, ‖fun p => (2 * u x) ^ 2 * D v x p‖ ≤ S
  obtain ⟨n,hn⟩ := exists_nat_gt (max 0 (max R (S/e)))
  --> n : ℕ;  hn : max 0 (max R (S / e)) < ↑n
  simp only [max_lt_iff] at hn
  --> hn : 0 < ↑n ∧ R < ↑n ∧ S / e < ↑n
  obtain ⟨n0,n1,n2⟩ := hn
  --> n0 : 0 < ↑n;  n1 : R < ↑n;  n2 : S / e < ↑n
  have w : Sm fun x => π/4-u x/n := by fun_prop
  have m := two w (v:=fun x => (n:ℝ)⁻¹*v x) (by fun_prop) (c.c fun t => π/4-t/n) (d.c _)
  --> m : M (fun x p => cos (2 * (π / 4 - u x / ↑n)) * D (fun x => (↑n)⁻¹ * v x) x p) fun x => ∑ p, (D (fun x => π / 4 - u x / ↑n) x p ^ 2 + D (fun x => (↑n)⁻¹ * v x) x p ^ 2)
  refine ⟨_,_,Ms (range (n*n)) fun _ _ => m,fun x hx => ⟨fun p => ?_,?_⟩⟩
  --> x : X;  hx : x ∈ K;  p : J
  --> ⊢ |(∑ i ∈ range (n * n), fun x p => cos (2 * (π / 4 - u x / ↑n)) * D (fun x => (↑n)⁻¹ * v x) x p) x p - 2 * u x * D v x p| ≤ e
  · simp only [Finset.sum_apply,Dm b]
    --> ⊢ |∑ c ∈ range (n * n), cos (2 * (π / 4 - u x / ↑n)) * ((↑n)⁻¹ * D v x p) - 2 * u x * D v x p| ≤ e
    rw [sum_const,card_range,nsmul_eq_mul,Nat.cast_mul,show 2*(π/4-u x/n)=π/2-2*u x/n by ring,cos_pi_div_two_sub]
    --> ⊢ |↑n * ↑n * (sin (2 * u x / ↑n) * ((↑n)⁻¹ * D v x p)) - 2 * u x * D v x p| ≤ e
    have q := sinb (2*u x/n) (by rw [abs_div,abs_of_pos n0,div_le_one n0]; /-> ⊢ |2 * u x| ≤ ↑n -/ exact (r x hx).trans n1.le)
    --> q : |sin (2 * u x / ↑n) - 2 * u x / ↑n| ≤ (2 * u x / ↑n) ^ 2
    have z := (norm_le_pi_norm _ p).trans (s x hx)
    --> z : ‖(2 * u x) ^ 2 * D v x p‖ ≤ S
    rw [norm_eq_abs,abs_mul,abs_sq] at z
    --> z : (2 * u x) ^ 2 * |D v x p| ≤ S
    calc _ = |n*(sin (2*u x/n)-2*u x/n)*D v x p| := by congr 1; /-> ⊢ ↑n * ↑n * (sin (2 * u x / ↑n) * ((↑n)⁻¹ * D v x p)) - 2 * u x * D v x p = ↑n * (sin (2 * u x / ↑n) - 2 * u x / ↑n) * D v x p -/ field_simp
         _  ≤  n*(2*u x/n)^2*|D v x p| := by rw [abs_mul,abs_mul,abs_of_pos n0]; /-> ⊢ ↑n * |sin (2 * u x / ↑n) - 2 * u x / ↑n| * |D v x p| ≤ ↑n * (2 * u x / ↑n) ^ 2 * |D v x p| -/ gcongr
         _ = (2*u x)^2*|D v x p|/n := by field_simp
         _  ≤  e := by rw [div_le_iff₀ n0]; rw [div_lt_iff₀ he] at n2; /-> n2 : S < ↑n * e  ⊢ (2 * u x) ^ 2 * |D v x p| ≤ e * ↑n -/ linarith
  --> x : X;  hx : x ∈ K
  --> ⊢ (∑ i ∈ range (n * n), fun x => ∑ p, (D (fun x => π / 4 - u x / ↑n) x p ^ 2 + D (fun x => (↑n)⁻¹ * v x) x p ^ 2)) x ≤ …
  · refine le_add_of_le_of_nonneg (le_of_eq ?_) he.le
    --> ⊢ … = ∑ p, (D u x p ^ 2 + D v x p ^ 2)
    rw [Finset.sum_apply,sum_comm]
    --> ⊢ ∑ y, ∑ x_1 ∈ range (n * n), (D (fun x => π / 4 - u x / ↑n) x y ^ 2 + D (fun x => (↑n)⁻¹ * v x) x y ^ 2) = ∑ p, (D u x p ^ 2 + D v x p ^ 2)
    refine sum_congr rfl fun p _ => ?_
    --> p : J;  x✝ : p ∈ univ
    --> ⊢ ∑ x_1 ∈ range (n * n), (D (fun x => π / 4 - u x / ↑n) x p ^ 2 + D (fun x => (↑n)⁻¹ * v x) x p ^ 2) = D u x p ^ 2 + D v x p ^ 2
    rw [Dm b,De w (((Dh a x p).div_const _).const_sub _)]
    --> ⊢ ∑ x_1 ∈ range (n * n), ((-(D u x p / ↑n)) ^ 2 + ((↑n)⁻¹ * D v x p) ^ 2) = D u x p ^ 2 + D v x p ^ 2
    simp; /-> ⊢ ↑n * ↑n * (D u x p / ↑n) ^ 2 + ↑n * ↑n * ((↑n)⁻¹ * D v x p) ^ 2 = D u x p ^ 2 + D v x p ^ 2 -/ field_simp
lemma flat2 {u v} (a:Sm u) (b:Sm v) (c:Sy u) (d:Sy v) (t:ℝ) (h:0 ≤ t) : M (fun x p => t*(u x*D v x p-v x*D u x p)) (fun x => t*∑ p,(D u x p^2+D v x p^2)) := by
  obtain ⟨r,rfl⟩ : ∃ r:ℝ,r^2=t := ⟨_,sq_sqrt h⟩
  --> ⊢ M (fun x p => r ^ 2 * (u x * D v x p - v x * D u x p)) fun x => r ^ 2 * ∑ p, (D u x p ^ 2 + D v x p ^ 2)
  have w : Sm fun x => -r^2*(u x*v x) := by fun_prop
  refine ((flat (u:=fun x => r*u x) (v:=fun x => r*v x) (by fun_prop) (by fun_prop) (c.c _) (d.c _)).add (gau w fun i j s x => by simp only [c i j s,d i j s])).eq (fun x p => ?_) fun x => ?_
  --> x : X;  p : J
  --> ⊢ ((fun x p => 2 * (r * u x) * D (fun x => r * v x) x p) + D fun x => -r ^ 2 * (u x * v x)) x p = …
  · simp only [Pi.add_apply,Dm b,De w (((Dh a x p).mul (Dh b x p)).const_mul _)]
    --> ⊢ 2 * (r * u x) * (r * D v x p) + -r ^ 2 * (D u x p * v (x + 0 • bb p) + u (x + 0 • bb p) * D v x p) = …
    simp; /-> ⊢ 2 * (r * u x) * (r * D v x p) + -(r ^ 2 * (D u x p * v x + u x * D v x p)) = … -/ ring
  --> x : X  ⊢ ((fun x => ∑ p, (D (fun x => r * u x) x p ^ 2 + D (fun x => r * v x) x p ^ 2)) + 0) x = …
  · simp [Dm a,Dm b,mul_sum,mul_pow,mul_add]
lemma M.le {a c d} (h:M a c) (k:Continuous d) (l:∀ x,c x ≤ d x) : M a d :=
  Mc h.1 k fun _ _ e he => ⟨a,c,h,fun x _ => ⟨by simp [he.le],by linarith [l x]⟩⟩
lemma ode (F f:ℝ→X→(J→ℝ)×ℝ) (T:ℝ) (t:0<T) (C:Continuous (F T)) (c:Continuous fun z:ℝ×X => f z.1 z.2)
 (z:∀ x,F 0 x=0) (d:∀ s x,HasDerivAt (F · x) (f s x) s)
 (m:∀ s≥0,∀ h:ℝ,0 ≤ h → M (fun x => (h•f s x).1) (fun x => (h•f s x).2)) : M (fun x => (F T x).1) (fun x => (F T x).2) := by
  refine Mc C.fst C.snd fun K k e he => ?_
  --> K : Set X;  k : IsCompact K;  e : ℝ;  he : e > 0
  --> ⊢ ∃ b d, M b d ∧ ∀ x ∈ K, (∀ (p : J), |b x p - (F T x).1 p| ≤ e) ∧ d x ≤ (F T x).2 + e
  obtain ⟨δ,δ0,U⟩ := Metric.uniformContinuousOn_iff.1 (((isCompact_Icc (a:=0) (b:=T)).prod k).uniformContinuousOn_of_continuous c.continuousOn) (e/T) (by positivity)
  --> δ : ℝ;  δ0 : δ > 0
  --> U : ∀ x ∈ Set.Icc 0 T ×ˢ K, ∀ y ∈ Set.Icc 0 T ×ˢ K, dist x y < δ → dist (f x.1 x.2) (f y.1 y.2) < e / T
  obtain ⟨n,hn⟩ := exists_nat_gt (T/δ)
  --> n : ℕ;  hn : T / δ < ↑n
  have n0 : (0:ℝ)<n := lt_trans (by positivity) hn
  obtain ⟨h,h0,h1,h2⟩ : ∃ h:ℝ,0<h ∧ h<δ ∧ n*h=T := ⟨T/n,by positivity,(div_lt_comm₀ δ0 n0).1 hn,by field_simp⟩
  refine ⟨_,_,Ms (range n) fun j _ => m (j*h) (by positivity) h h0.le,fun x hx => ?_⟩
  --> x : X;  hx : x ∈ K
  --> ⊢ (∀ (p : J), |(∑ i ∈ range n, fun x => (h • f (↑i * h) x).1) x p - (F T x).1 p| ≤ e) ∧ (∑ i ∈ range n, fun x => (h • f (↑i * h) x).2) x ≤ (F T x).2 + e
  have st : ∀ j∈range n,‖F ((j+1:ℕ)*h) x-F (j*h) x-h•f (j*h) x‖ ≤ e/T*h := by
    intro j hj
    --> j : ℕ;  hj : j ∈ range n
    have j1 : (j:ℝ)+1 ≤ n := by exact_mod_cast mem_range.1 hj
    have j0 : 0 ≤ j*h := by positivity
    have := norm_image_sub_le_of_norm_deriv_le_segment' (a:=j*h) (b:=j*h+h) (C:=e/T) (fun s _ => ((d s x).fun_sub ((hasDerivAt_id' s).smul_const (f (j*h) x))).hasDerivWithinAt) (fun s ⟨a,b⟩ => by
      --> s : ℝ;  x✝ : s ∈ Set.Ico (↑j * h) (↑j * h + h);  a : ↑j * h ≤ s;  b : s < ↑j * h + h
      --> ⊢ ‖f s x - 1 • f (↑j * h) x‖ ≤ e / T
      rw [one_smul,←dist_eq_norm]
      --> ⊢ dist (f s x) (f (↑j * h) x) ≤ e / T
      refine (U (s,x) ⟨⟨j0.trans a,by dsimp; nlinarith⟩,hx⟩ (j*h,x) ⟨⟨j0,by dsimp; nlinarith⟩,hx⟩ ?_).le
      --> ⊢ dist (s, x) (↑j * h, x) < δ
      rw [dist_prod_same_right,Real.dist_eq,abs_lt]; constructor <;> linarith) (j*h+h) ⟨by linarith,le_rfl⟩
    --> this : ‖F (↑j * h + h) x - (↑j * h + h) • f (↑j * h) x - (F (↑j * h) x - (↑j * h) • f (↑j * h) x)‖ ≤ e / T * (↑j * h + h - ↑j * h)
    rw [add_sub_cancel_left] at this
    --> this : ‖F (↑j * h + h) x - (↑j * h + h) • f (↑j * h) x - (F (↑j * h) x - (↑j * h) • f (↑j * h) x)‖ ≤ e / T * h
    refine le_trans (le_of_eq (congrArg _ ?_)) this
    --> ⊢ … = F (↑j * h + h) x - (↑j * h + h) • f (↑j * h) x - (F (↑j * h) x - (↑j * h) • f (↑j * h) x)
    push_cast; rw [add_mul,one_mul]; /-> ⊢ F (↑j * h + h) x - F (↑j * h) x - h • f (↑j * h) x = … -/ module
  have s := norm_sum_le_of_le _ st
  --> s : ‖∑ b ∈ range n, (F (↑(b + 1) * h) x - F (↑b * h) x - h • f (↑b * h) x)‖ ≤ ∑ b ∈ range n, e / T * h
  rw [sum_sub_distrib,sum_range_sub (fun j:ℕ => F (j*h) x),h2,Nat.cast_zero,zero_mul,z,sub_zero,sum_const,card_range,nsmul_eq_mul,mul_left_comm,h2,div_mul_cancel₀ _ t.ne',norm_sub_rev] at s
  --> s : ‖∑ x_1 ∈ range n, h • f (↑x_1 * h) x - F T x‖ ≤ e
  constructor
  --> ⊢ ∀ (p : J), |(∑ i ∈ range n, fun x => (h • f (↑i * h) x).1) x p - (F T x).1 p| ≤ e
  · intro p
    --> p : J
    simpa [Prod.fst_sum] using (norm_le_pi_norm _ p).trans ((norm_fst_le _).trans s)
  --> ⊢ (∑ i ∈ range n, fun x => (h • f (↑i * h) x).2) x ≤ (F T x).2 + e
  · simpa [Prod.snd_sum,add_comm] using (le_abs_self _).trans ((norm_snd_le _).trans s)
def Q (a b c d t:ℝ) := d-exp (-t)^2*(a*t^3+b*t^2+c*t+d)
lemma Qd (a b c d g s:ℝ) : HasDerivAt (fun s => Q a b c d (s*g)) (g*exp (-(s*g))^2*(2*a*(s*g)^3+(2*b-3*a)*(s*g)^2+(2*c-2*b)*(s*g)+2*d-c)) s := by
  have h := (hasDerivAt_id' s).mul_const g
  --> h : HasDerivAt (fun y => y * g) (1 * g) s
  refine (((h.fun_neg.exp.fun_pow 2).fun_mul (((((h.fun_pow 3).const_mul a).fun_add ((h.fun_pow 2).const_mul b)).fun_add (h.const_mul c)).add_const d)).const_sub d).congr_deriv ?_
  --> ⊢ -(↑2 * rexp (-(s * g)) ^ (2 - 1) * (rexp (-(s * g)) * -(1 * g)) * (a * (s * g) ^ 3 + b * (s * g) ^ 2 + c * (s * g) + d) + rexp (-(s * g)) ^ 2 * (a * (↑3 * (s * g) ^ (3 - 1) * (1 * g)) + b * (↑2 * (s * g) ^ (2 - 1) * (1 * g)) + c * (1 * g))) = g * rexp (-(s * g)) ^ 2 * …
  norm_num; /-> ⊢ -(rexp (-(s * g)) ^ 2 * (a * (3 * (s * g) ^ 2 * g) + b * (2 * (s * g) * g) + c * g)) + 2 * rexp (-(s * g)) * (rexp (-(s * g)) * g) * … = … -/ ring
lemma fam {ι:Type} (Z:Finset ι) (G Y:ι→X→ℝ) (g:∀ i,Sm (G i)) (y:∀ i,Sm (Y i))
 (sy:∀ U:ℝ→ℝ→ℝ,Sy fun x => ∑ i∈Z,U (G i x) (Y i x))
 (dj:∀ x,∃ i∈Z,∀ j∈Z,j≠i → G j x=0) (g0:∀ i x,0 ≤ G i x) (m μ T:ℝ) (m0:0 ≤ m) (μ0:0 ≤ μ) (t:0<T)
 (dg:∀ i∈Z,∀ x,∑ p,D (G i) x p^2 ≤ 2) (dy:∀ i∈Z,∀ x,∑ p,D (Y i) x p^2 ≤ m) :
 M (fun x p => μ*∑ i∈Z,Q 0 2 2 1 (T*G i x)*(G i x*D (Y i) x p)) (fun _ => μ*(3/2*(2+m))) := by
  have gc := fun i => (g i).continuous
  --> gc : ∀ (i : ι), Continuous (G i)
  have yc := fun i => Dc (y i)
  --> yc : ∀ (i : ι), Continuous (D (Y i))
  have := ode (fun s x => (fun p => μ*∑ i∈Z,Q 0 2 2 1 (s*G i x)*(G i x*D (Y i) x p),μ*∑ i∈Z,Q (4+2*m) (-10+3*m) (6+3*m) (3/2*(2+m)) (s*G i x)))
    (fun s x => (fun p => μ*∑ i∈Z,4*s^2*G i x^4*exp (-(s*G i x))^2*D (Y i) x p,μ*∑ i∈Z,4*s*((G i x*exp (-(s*G i x))*(2-s*G i x))^2*2+(s*G i x^2*exp (-(s*G i x)))^2*m))) T t (by unfold Q; fun_prop) (by fun_prop) (by intro x; ext <;> simp [Q]) ?_ ?_
  --> this : M (fun x => (fun p => μ * ∑ i ∈ Z, Q 0 2 2 1 (T * G i x) * (G i x * D (Y i) x p), μ * ∑ i ∈ Z, Q (4 + 2 * m) (-10 + 3 * m) (6 + 3 * m) (3 / 2 * (2 + m)) (T * G i x)).1) fun x => (fun p => μ * ∑ i ∈ Z, Q 0 2 2 1 (T * G i x) * (G i x * D (Y i) x p), μ * ∑ i ∈ Z, Q (4 + 2 * m) (-10 + 3 * m) (6 + 3 * m) (3 / 2 * (2 + m)) (T * G i x)).2
  · refine this.le continuous_const fun x => mul_le_mul_of_nonneg_left ?_ μ0
    --> x : X
    --> ⊢ ∑ i ∈ Z, Q (4 + 2 * m) (-10 + 3 * m) (6 + 3 * m) (3 / 2 * (2 + m)) (T * G i x) ≤ 3 / 2 * (2 + m)
    obtain ⟨i,hi,H⟩ := dj x
    --> i : ι;  hi : i ∈ Z;  H : ∀ j ∈ Z, j ≠ i → G j x = 0
    rw [sum_eq_single_of_mem i hi fun j a b => by simp [H j a b,Q]]
    --> ⊢ Q (4 + 2 * m) (-10 + 3 * m) (6 + 3 * m) (3 / 2 * (2 + m)) (T * G i x) ≤ 3 / 2 * (2 + m)
    have r0 := mul_nonneg t.le (g0 i x)
    --> r0 : 0 ≤ T * G i x
    generalize T*G i x=r at *
    --> r : ℝ;  r0 : 0 ≤ r  ⊢ Q (4 + 2 * m) (-10 + 3 * m) (6 + 3 * m) (3 / 2 * (2 + m)) r ≤ 3 / 2 * (2 + m)
    refine sub_le_self _ (mul_nonneg (sq_nonneg _) ?_)
    --> ⊢ 0 ≤ (4 + 2 * m) * r ^ 3 + (-10 + 3 * m) * r ^ 2 + (6 + 3 * m) * r + 3 / 2 * (2 + m)
    have : 0 ≤ m*(2*r^3+3*r^2+3*r+3/2)+4*r*(r-3/2)^2+2*(r-3/4)^2 := by positivity
    linarith
  --> ⊢ ∀ (s : ℝ) (x : X), HasDerivAt (fun x_1 => (fun p => μ * ∑ i ∈ Z, Q 0 2 2 1 (x_1 * G i x) * (G i x * D (Y i) x p), μ * ∑ i ∈ Z, Q (4 + 2 * m) (-10 + 3 * m) (6 + 3 * m) (3 / 2 * (2 + m)) (x_1 * G i x))) (fun p => μ * ∑ i ∈ Z, 4 * s ^ 2 * G i x ^ 4 * rexp (-(s * G i x)) ^ 2 * D (Y i) x p, μ * ∑ i ∈ Z, 4 * s * ((G i x * rexp (-(s * G i x)) * (2 - s * G i x)) ^ 2 * 2 + (s * G i x ^ 2 * rexp (-(s * G i x))) ^ 2 * m)) s
  · intro s x
    --> s : ℝ;  x : X
    refine HasDerivAt.prodMk (hasDerivAt_pi.2 fun p => ?_) ?_ <;> refine (HasDerivAt.fun_sum fun i _ => ?_).const_mul μ
    --> p : J;  i : ι;  x✝ : i ∈ Z  ⊢ HasDerivAt (fun x_1 => …) (… * D (Y i) x p) s
    · exact ((Qd ..).mul_const _).congr_deriv (by ring)
    --> i : ι;  x✝ : i ∈ Z  ⊢ HasDerivAt (fun x_1 => …) (4 * s * …) s
    · exact (Qd ..).congr_deriv (by ring)
  intro s s0 h h0
  --> s : ℝ;  s0 : s ≥ 0;  h : ℝ;  h0 : 0 ≤ h  ⊢ (long)
  have a : Sm fun x => ∑ i∈Z,G i x^2*exp (-(s*G i x))*cos (s*Y i x) := by fun_prop
  have b : Sm fun x => ∑ i∈Z,G i x^2*exp (-(s*G i x))*sin (s*Y i x) := by fun_prop
  have w := fun i x p => ((Dh (g i) x p).fun_pow 2).fun_mul ((Dh (g i) x p).const_mul s).fun_neg.exp
  --> w : ∀ (i : ι) (x : X) (p : J), HasDerivAt (fun i_1 => G i (x + i_1 • bb p) ^ 2 * rexp (-(s * G i (x + i_1 • bb p)))) (↑2 * G i (x + 0 • bb p) ^ (2 - 1) * D (G i) x p * rexp (-(s * G i (x + 0 • bb p))) + G i (x + 0 • bb p) ^ 2 * (rexp (-(s * G i (x + 0 • bb p))) * -(s * D (G i) x p))) 0
  --> ⊢ (long)
  have da := fun x p => De a (HasDerivAt.fun_sum fun i _ => (w i x p).fun_mul ((Dh (y i) x p).const_mul s).cos)
  --> da : ∀ (x : X) (p : J), D (fun x => ∑ i ∈ Z, G i x ^ 2 * rexp (-(s * G i x)) * cos (s * Y i x)) x p = ∑ i ∈ Z, ((↑2 * G i (x + 0 • bb p) ^ (2 - 1) * D (G i) x p * rexp (-(s * G i (x + 0 • bb p))) + G i (x + 0 • bb p) ^ 2 * (rexp (-(s * G i (x + 0 • bb p))) * -(s * D (G i) x p))) * cos (s * Y i (x + 0 • bb p)) + G i (x + 0 • bb p) ^ 2 * rexp (-(s * G i (x + 0 • bb p))) * (-sin (s * Y i (x + 0 • bb p)) * (s * D (Y i) x p)))
  --> ⊢ (long)
  have db := fun x p => De b (HasDerivAt.fun_sum fun i _ => (w i x p).fun_mul ((Dh (y i) x p).const_mul s).sin)
  --> db : ∀ (x : X) (p : J), D (fun x => ∑ i ∈ Z, G i x ^ 2 * rexp (-(s * G i x)) * sin (s * Y i x)) x p = ∑ i ∈ Z, ((↑2 * G i (x + 0 • bb p) ^ (2 - 1) * D (G i) x p * rexp (-(s * G i (x + 0 • bb p))) + G i (x + 0 • bb p) ^ 2 * (rexp (-(s * G i (x + 0 • bb p))) * -(s * D (G i) x p))) * sin (s * Y i (x + 0 • bb p)) + G i (x + 0 • bb p) ^ 2 * rexp (-(s * G i (x + 0 • bb p))) * (cos (s * Y i (x + 0 • bb p)) * (s * D (Y i) x p)))
  --> ⊢ (long)
  refine ((flat2 a b (sy fun g y => g^2*exp (-(s*g))*cos (s*y)) (sy fun g y => g^2*exp (-(s*g))*sin (s*y)) (h*μ*(4*s)) (by positivity)).eq (fun x p => ?_) (fun _ => rfl)).le (by fun_prop) fun x => ?_
  --> x : X;  p : J  ⊢ (long)
  all_goals
    obtain ⟨i,hi,H⟩ := dj x
    simp only [da,db,zero_smul,add_zero,Prod.smul_mk,Pi.smul_apply,smul_eq_mul]
  --> i : ι;  hi : i ∈ Z;  H : ∀ j ∈ Z, j ≠ i → G j x = 0  ⊢ (long)
  · iterate 5 rw [sum_eq_single_of_mem i hi]
    · norm_num; ring_nf; simp only [sin_sq]; /-> ⊢ h * μ * s ^ 2 * G i x ^ 4 * rexp (-(s * G i x)) ^ 2 * cos (s * Y i x) ^ 2 * D (Y i) x p * 4 + h * μ * s ^ 2 * G i x ^ 4 * rexp (-(s * G i x)) ^ 2 * (1 - cos (s * Y i x) ^ 2) * D (Y i) x p * 4 = h * μ * s ^ 2 * G i x ^ 4 * rexp (-(s * G i x)) ^ 2 * D (Y i) x p * 4 -/ ring
    --> ⊢ ∀ b ∈ Z, b ≠ i → 4 * s ^ 2 * G b x ^ 4 * rexp (-(s * G b x)) ^ 2 * D (Y b) x p = 0
    all_goals intro j a b; simp [H j a b]
  --> i : ι;  hi : i ∈ Z;  H : ∀ j ∈ Z, j ≠ i → G j x = 0  ⊢ (long)
  · calc _ = h*μ*(4*s)*∑ p,((G i x*exp (-(s*G i x))*(2-s*G i x))^2*D (G i) x p^2+(s*G i x^2*exp (-(s*G i x)))^2*D (Y i) x p^2) := by
           refine congrArg _ (sum_congr rfl fun p _ => ?_)
           --> x✝ : p ∈ univ  ⊢ (long)
           iterate 2 rw [sum_eq_single_of_mem i hi]
           · norm_num; ring_nf; simp only [sin_sq]; ring
           --> ⊢ ∀ b ∈ Z, b ≠ i → (↑2 * G b x ^ (2 - 1) * D (G b) x p * rexp (-(s * G b x)) + G b x ^ 2 * (rexp (-(s * G b x)) * -(s * D (G b) x p))) * sin (s * Y b x) + G b x ^ 2 * rexp (-(s * G b x)) * (cos (s * Y b x) * (s * D (Y b) x p)) = 0
           all_goals intro j a b; simp [H j a b]
         _  ≤  h*μ*(4*s)*((G i x*exp (-(s*G i x))*(2-s*G i x))^2*2+(s*G i x^2*exp (-(s*G i x)))^2*m) := by
           rw [sum_add_distrib,←mul_sum,←mul_sum]
           --> ⊢ h * μ * (4 * s) * (… * ∑ i_1, D (G i) x i_1 ^ 2 + … * ∑ i_1, D (Y i) x i_1 ^ 2) ≤ …
           have := dg i hi x
           --> this : ∑ p, D (G i) x p ^ 2 ≤ 2
           have := dy i hi x
           --> this : ∑ p, D (Y i) x p ^ 2 ≤ m
           gcongr
         _ = _ := by
           rw [sum_eq_single_of_mem i hi fun j a b => by simp [H j a b]]; /-> ⊢ … = h * (μ * (4 * s * …)) -/ ring
abbrev F5 := Fin 5
lemma ramp : ∃ r:ℝ→ℝ,Sm r ∧ (∀ t,HasDerivAt r (smoothTransition t) t) ∧ (∀ t ≤ 0,r t=0) ∧ ∀ t,0 ≤ r t ∧ t-1 ≤ r t ∧ r t ≤ max t 0 := by
  let r := fun t => ∫ s in (0:ℝ)..t,smoothTransition s
  have d (t) : HasDerivAt r (smoothTransition t) t := (smoothTransition.continuous.integral_hasStrictDerivAt 0 t).hasDerivAt
  have df : Differentiable ℝ r := fun t => (d t).differentiableAt
  have mv := fun a b (h:a<b) => exists_hasDerivAt_eq_slope r _ h df.continuous.continuousOn fun t _ => d t
  --> mv : ∀ (a b : ℝ), a < b → ∃ c ∈ Set.Ioo a b, c.smoothTransition = (r b - r a) / (b - a)
  have mo : Monotone r := monotone_of_hasDerivAt_nonneg d smoothTransition.nonneg
  have z (t) (h:t ≤ 0) : r t=0 := by
    refine (intervalIntegral.integral_congr (g:=fun _ => 0) fun s hs => ?_).trans (by simp)
    --> s : ℝ;  hs : s ∈ Set.uIcc 0 t  ⊢ s.smoothTransition = (fun x => 0) s
    exact smoothTransition.zero_of_nonpos (hs.2.trans (max_le le_rfl h))
  have p (t) : 0 ≤ r t := (z _ (min_le_right t 0)).ge.trans (mo (min_le_left _ _))
  refine ⟨r,contDiff_infty_iff_deriv.2 ⟨df,by rw [funext fun t => (d t).deriv]; exact smoothTransition.contDiff⟩,d,z,fun t => ⟨p t,?_,?_⟩⟩
  --> t : ℝ  ⊢ t - 1 ≤ r t
  · rcases le_or_gt t 1 with h|h
    --> h : t ≤ 1
    · linarith [p t]
    --> h : 1 < t
    obtain ⟨c,a,b⟩ := mv _ _ h
    --> c : ℝ;  a : c ∈ Set.Ioo 1 t;  b : c.smoothTransition = (r t - r 1) / (t - 1)
    rw [smoothTransition.one_of_one_le a.1.le,eq_div_iff (by linarith)] at b
    --> b : 1 * (t - 1) = r t - r 1
    linarith [p 1]
  --> t : ℝ  ⊢ r t ≤ max t 0
  · rcases le_or_gt t 0 with h|h
    --> h : t ≤ 0
    · simp [z t h]
    --> h : 0 < t
    obtain ⟨c,a,b⟩ := mv _ _ h
    --> c : ℝ;  a : c ∈ Set.Ioo 0 t;  b : c.smoothTransition = (r t - r 0) / (t - 0)
    have := smoothTransition.le_one c
    --> this : c.smoothTransition ≤ 1
    rw [b,z 0 le_rfl,sub_zero,sub_zero,div_le_one h] at this
    --> this : r t ≤ t
    exact le_max_of_le_left this
def gap (S:Finset F5) (z:F5→ℝ) := volume.real ((fun t => univ.filter fun j => t<z j) ⁻¹' {S})
def ww (S:Finset F5) (i:F5) : ℝ := (if i∈S then 1 else 0)-S.card/5
lemma gid (z i) : ∑ S,gap S z*ww S i=z i-(∑ j,z j)/5 := by
  have k (i j) : ∑ S,(if i∈S ∧ j∉S then gap S z else 0)=max (z i-z j) 0 := by
    have e : (fun t => univ.filter fun j => t<z j) ⁻¹' (↑(univ.filter fun S:Finset F5 => i∈S ∧ j∉S))=Set.Ico (z j) (z i) := by ext t; /-> t : ℝ  ⊢ t ∈ (fun t => {j | t < z j}) ⁻¹' ↑{S | i ∈ S ∧ j ∉ S} ↔ t ∈ Set.Ico (z j) (z i) -/ simp [and_comm]
    unfold gap
    --> ⊢ (∑ S, if i ∈ S ∧ j ∉ S then volume.real ((fun t => {j | t < z j}) ⁻¹' {S}) else 0) = max (z i - z j) 0
    rw [←sum_filter,sum_measureReal_preimage_singleton _ _ _,e,Real.volume_real_Ico]
    --> ⊢ ∀ y ∈ {a | i ∈ a ∧ j ∉ a}, MeasurableSet ((fun t => {j | t < z j}) ⁻¹' {y})
    · intro S _
      --> S : Finset F5;  a✝ : S ∈ {a | i ∈ a ∧ j ∉ a}  ⊢ MeasurableSet ((fun t => {j | t < z j}) ⁻¹' {S})
      simp only [Set.preimage,Set.mem_singleton_iff,Finset.ext_iff,mem_filter,mem_univ,true_and]
      --> ⊢ MeasurableSet {x | ∀ (a : F5), x < z a ↔ a ∈ S}
      exact measurableSet_setOf.2 (Measurable.forall fun a => Measurable.iff (measurableSet_setOf.1 measurableSet_Iio) measurable_const)
    --> ⊢ ∀ a ∈ {a | i ∈ a ∧ j ∉ a}, volume ((fun t => {j | t < z j}) ⁻¹' {a}) ≠ ⊤
    · intro S h
      --> S : Finset F5;  h : S ∈ {a | i ∈ a ∧ j ∉ a}  ⊢ volume ((fun t => {j | t < z j}) ⁻¹' {S}) ≠ ⊤
      refine measure_ne_top_of_subset (s:=Set.Ico (z j) (z i)) ?_ (by simp)
      --> ⊢ (fun t => {j | t < z j}) ⁻¹' {S} ⊆ Set.Ico (z j) (z i)
      rw [←e]; /-> ⊢ (fun t => {j | t < z j}) ⁻¹' {S} ⊆ (fun t => {j | t < z j}) ⁻¹' ↑{S | i ∈ S ∧ j ∉ S} -/ exact Set.preimage_mono (Set.singleton_subset_iff.2 h)
  have l (j) : ∑ S,gap S z*((if i∈S then 1 else 0)-(if j∈S then 1 else 0))=z i-z j := by
    rw [←max_zero_sub_max_neg_zero_eq_self (z i-z j),neg_sub,←k,←k,←sum_sub_distrib]
    --> ⊢ … = ∑ x, ((if i ∈ x ∧ j ∉ x then gap x z else 0) - if j ∈ x ∧ i ∉ x then gap x z else 0)
    refine sum_congr rfl fun S _ => ?_
    --> S : Finset F5;  x✝ : S ∈ univ
    --> ⊢ … = (if i ∈ S ∧ j ∉ S then gap S z else 0) - if j ∈ S ∧ i ∉ S then gap S z else 0
    by_cases a:i∈S <;> by_cases b:j∈S <;> simp [a,b]
  calc _ = (∑ j,(z i-z j))/5 := by
         simp only [←l]; rw [sum_comm,sum_div]
         --> ⊢ ∑ S, gap S z * ww S i = ∑ i_1, (∑ x, gap i_1 z * ((if i ∈ i_1 then 1 else 0) - if x ∈ i_1 then 1 else 0)) / 5
         refine sum_congr rfl fun S _ => ?_
         --> S : Finset F5;  x✝ : S ∈ univ
         --> ⊢ gap S z * ww S i = (∑ x, gap S z * ((if i ∈ S then 1 else 0) - if x ∈ S then 1 else 0)) / 5
         rw [←mul_sum,sum_sub_distrib,ww]; /-> ⊢ gap S z * ((if i ∈ S then 1 else 0) - ↑(#S) / 5) = gap S z * ((∑ x, if i ∈ S then 1 else 0) - ∑ x, if x ∈ S then 1 else 0) / 5 -/ by_cases a:i∈S <;> simp [a] <;> ring
       _ = _ := by simp; /-> ⊢ (5 * z i - ∑ x, z x) / 5 = z i - (∑ x, z x) / 5 -/ ring
def ls (S:Finset F5) (n:ℝ) (z:F5→ℝ) := log (∑ j∈S,exp (n*z j))
lemma lpos {S:Finset F5} (h:S.Nonempty) (z:F5→ℝ) : 0<∑ j∈S,exp (z j) := sum_pos (fun _ _ => exp_pos _) h
lemma lb {S n z i} (h:i∈S) (m:∀ j∈S,n*z j ≤ n*z i) : n*z i ≤ ls S n z ∧ ls S n z ≤ n*z i+4 := by
  rw [ls,le_log_iff_exp_le (lpos ⟨i,h⟩ _),log_le_iff_le_exp (lpos ⟨i,h⟩ _)]
  --> ⊢ rexp (n * z i) ≤ ∑ j ∈ S, rexp (n * z j) ∧ ∑ j ∈ S, rexp (n * z j) ≤ rexp (n * z i + 4)
  refine ⟨single_le_sum (f:=fun j => exp (n*z j)) (fun _ _ => (exp_pos _).le) h,(sum_le_sum fun j a => exp_le_exp.2 (m j a)).trans ?_⟩
  --> ⊢ ∑ i_1 ∈ S, rexp (n * z i) ≤ rexp (n * z i + 4)
  have : (S.card:ℝ) ≤ 5 := by exact_mod_cast card_le_univ S
  rw [sum_const,nsmul_eq_mul,exp_add]; /-> ⊢ ↑(#S) * rexp (n * z i) ≤ rexp (n * z i) * rexp 4 -/ nlinarith [exp_pos (n*z i),add_one_le_exp 4]
def sg (S n z) := -(ls S (-n) z+ls Sᶜ n z)
lemma sgb {S:Finset F5} (a:S.Nonempty) (b:Sᶜ.Nonempty) {n:ℝ} (h:0<n) (z) : ∃ d,gap S z=max d 0 ∧ sg S n z ≤ n*d ∧ n*d-8 ≤ sg S n z ∧ ∀ i∈S,∀ j∉S,d ≤ z i-z j := by
  obtain ⟨p,p1,p2⟩ := S.exists_min_image z a
  --> p : F5;  p1 : p ∈ S;  p2 : ∀ x' ∈ S, z p ≤ z x'
  obtain ⟨q,q1,q2⟩ := Sᶜ.exists_max_image z b
  --> q : F5;  q1 : q ∈ Sᶜ;  q2 : ∀ x' ∈ Sᶜ, z x' ≤ z q
  have u := lb (n:= -n) (z:=z) p1 fun j a => by nlinarith [p2 j a]
  --> u : -n * z p ≤ ls S (-n) z ∧ ls S (-n) z ≤ -n * z p + 4
  have v := lb (n:=n) (z:=z) q1 fun j a => by nlinarith [q2 j a]
  --> v : n * z q ≤ ls Sᶜ n z ∧ ls Sᶜ n z ≤ n * z q + 4
  simp only [mem_compl] at q1 q2
  --> q1 : q ∉ S;  q2 : ∀ x' ∉ S, z x' ≤ z q
  refine ⟨z p-z q,?_,by unfold sg; linarith,by unfold sg; linarith,fun i a j b => by linarith [p2 i a,q2 j b]⟩
  --> ⊢ gap S z = max (z p - z q) 0
  rw [←Real.volume_real_Ico,gap]; congr 1; ext t
  --> t : ℝ  ⊢ t ∈ (fun t => {j | t < z j}) ⁻¹' {S} ↔ t ∈ Set.Ico (z q) (z p)
  simp [Finset.ext_iff]; clear u v
  --> ⊢ (∀ (a : F5), t < z a ↔ a ∈ S) ↔ z q ≤ t ∧ t < z p
  exact ⟨fun H => by have := H p; have := H q; grind,by grind⟩
def L (e:F5→Fin 10) (k:Fin 3) (w:F5→ℝ) (x:X) := ∑ j,w j*x (e j) k
lemma Ls (e k w) : Sm (L e k w) := by unfold L; /-> ⊢ ContDiff ℝ ↑⊤ fun x => ∑ j, w j * (x (e j)).ofLp k -/ fun_prop
lemma co (x v:X) (i k) : HasDerivAt (fun t:ℝ => (x+t•v) i k) (v i k) 0 := (hasDerivAt_mul_const (v i k)).const_add (x i k)
lemma Ld (e k w x p) : D (L e k w) x p=L e k w (bb p) := De (Ls ..) (HasDerivAt.fun_sum fun j _ => (co ..).const_mul _)
lemma bv (p i k) : bb p i k=if p=(i,k) then 1 else 0 := by
  obtain ⟨a,b⟩ := p
  --> a : Fin 10;  b : Fin 3  ⊢ (bb (a, b) i).ofLp k = if (a, b) = (i, k) then 1 else 0
  by_cases h:a=i <;> simp [bb,Pi.single_apply,h,eq_comm]
  --> h : ¬a = i  ⊢ i = a → ¬k = b
  exact fun q => (h q.symm).elim
lemma Ln {e} (h:Function.Injective e) (k w) : ∑ p,L e k w (bb p)^2=∑ j,w j^2 := by
  simp only [L,sq,sum_mul]; rw [sum_comm]
  --> ⊢ ∑ y, ∑ x, w y * (bb x (e y)).ofLp k * ∑ x_1, w x_1 * (bb x (e x_1)).ofLp k = ∑ x, w x * w x
  simp [bv,h.eq_iff]
lemma lss (e:F5→Fin 10) (S n) : Sm fun x:X => ls S n fun j => x (e j) 0 := by
  rcases S.eq_empty_or_nonempty with rfl|h
  --> ⊢ ContDiff ℝ ↑⊤ fun x => ls ∅ n fun j => (x (e j)).ofLp 0
  · simp [ls,contDiff_const]
  --> h : S.Nonempty
  exact ContDiff.log (by fun_prop) fun x => (lpos h _).ne'
lemma lsd (e:F5→Fin 10) {S:Finset F5} (h:S.Nonempty) (n) (x:X) : ∃ w:F5→ℝ,(∀ j,0 ≤ w j ∧ w j ≤ 1) ∧ ∑ j,w j=1 ∧ ∀ v:X,HasDerivAt (fun t:ℝ => ls S n fun j => (x+t•v) (e j) 0) (n*L e 0 w v) 0 := by
  let w := fun j => if j∈S then exp (n*x (e j) 0)/∑ j∈S,exp (n*x (e j) 0) else 0
  have a (j) : 0 ≤ w j := by dsimp [w]; /-> ⊢ 0 ≤ if j ∈ S then rexp (n * (x (e j)).ofLp 0) / ∑ j ∈ S, rexp (n * (x (e j)).ofLp 0) else 0 -/ positivity
  have b : ∑ j,w j=1 := by simp [w,←sum_div,(lpos h _).ne']
  refine ⟨w,fun j => ⟨a j,b ▸ single_le_sum (fun j _ => a j) (mem_univ j)⟩,b,fun v => ?_⟩
  --> v : X
  refine ((HasDerivAt.fun_sum fun j _ => ((co x v (e j) 0).const_mul n).exp).log (lpos h _).ne').congr_deriv ?_
  --> ⊢ (∑ i ∈ S, rexp (n * ((x + 0 • v) (e i)).ofLp 0) * (n * (v (e i)).ofLp 0)) / ∑ i ∈ S, rexp (n * ((x + 0 • v) (e i)).ofLp 0) = n * L e 0 w v
  simp [L,w]; rw [sum_div,mul_sum]; /-> ⊢ ∑ i ∈ S, rexp (n * (x (e i)).ofLp 0) * (n * (v (e i)).ofLp 0) / ∑ x_1 ∈ S, rexp (n * (x (e x_1)).ofLp 0) = ∑ i ∈ S, n * ((rexp (n * (x (e i)).ofLp 0) / ∑ x_1 ∈ S, rexp (n * (x (e x_1)).ofLp 0)) * (v (e i)).ofLp 0) -/ exact sum_congr rfl fun _ _ => by ring
def Bl (e:F5→Fin 10) := Function.Injective e ∧ ∀ i j:Fin 10,(i.val<5 ↔ j.val<5) → ∃ a b,∀ k,Equiv.swap i j (e k)=e (Equiv.swap a b k)
lemma Qb (t:ℝ) (h:0 ≤ t) : t-2 ≤ Q 0 2 2 1 t*t ∧ Q 0 2 2 1 t*t ≤ t := by
  have a := sum_le_exp_of_nonneg (x:=2*t) (by linarith) 4
  --> a : ∑ i ∈ range 4, (2 * t) ^ i / ↑i.factorial ≤ rexp (2 * t)
  norm_num [sum_range_succ,Nat.factorial] at a
  --> a : 1 + 2 * t + (2 * t) ^ 2 / 2 + (2 * t) ^ 3 / 6 ≤ rexp (2 * t)
  have b : exp (-t)^2*exp (2*t)=1 := by rw [sq,←exp_add,←exp_add]; simp; /-> ⊢ -t + -t + 2 * t = 0 -/ ring
  have c : t*(2*t^2+2*t+1) ≤ 2*exp (2*t) := by nlinarith [pow_nonneg h 3]
  have := mul_le_mul_of_nonneg_left c (sq_nonneg (exp (-t)))
  --> this : rexp (-t) ^ 2 * (t * (2 * t ^ 2 + 2 * t + 1)) ≤ rexp (-t) ^ 2 * (2 * rexp (2 * t))
  have : 0 ≤ exp (-t)^2*(t*(2*t^2+2*t+1)) := by positivity
  unfold Q; /-> ⊢ t - 2 ≤ (1 - rexp (-t) ^ 2 * (0 * t ^ 3 + 2 * t ^ 2 + 2 * t + 1)) * t ∧ (1 - rexp (-t) ^ 2 * (0 * t ^ 3 + 2 * t ^ 2 + 2 * t + 1)) * t ≤ t -/ constructor <;> linarith
lemma lev {e} (he:Bl e) (B:ℝ) (hB:B^2=0.017^2) (n:ℝ) (n0:0<n) (k:ℕ) (k0:0<k) (k5:k<5) (μ:ℝ) (μ0:0<μ) :
 ∃ a,M a (fun _ => μ*(3/2*(2+(0.017/μ)^2*(k*(5-k)/5)))) ∧ ∀ x p,|a x p-B*∑ S with S.card=k,gap S (fun j => x (e j) 0)*L e 1 (ww S) (bb p)| ≤ (∑ S with S.card=k,11*|B*L e 1 (ww S) (bb p)|)/n := by
  obtain ⟨r,rs,rd,rz,rb⟩ := ramp
  --> r : ℝ → ℝ;  rs : ContDiff ℝ (↑⊤) r;  rd : ∀ (t : ℝ), HasDerivAt r t.smoothTransition t
  --> rz : ∀ t ≤ 0, r t = 0;  rb : ∀ (t : ℝ), 0 ≤ r t ∧ t - 1 ≤ r t ∧ r t ≤ max t 0
  let Z := univ.filter fun S:Finset F5 => S.card=k
  have zc {S} (h:S∈Z) : S.card=k := (mem_filter.1 h).2
  have z1 {S} (h:S∈Z) : S.Nonempty := card_pos.1 (by rwa [zc h])
  have z2 {S} (h:S∈Z) : Sᶜ.Nonempty := card_pos.1 (by rw [card_compl,zc h]; /-> S : Finset F5;  h : S ∈ Z  ⊢ 0 < Fintype.card F5 - k -/ simpa)
  let G := fun S (x:X) => r (sg S n fun j => x (e j) 0)/n
  have gs (S) : Sm (G S) := (rs.comp ((lss ..).add (lss ..)).neg).div_const _
  have k6 : (0:ℝ)<5-k := sub_pos.2 (by exact_mod_cast k5)
  refine ⟨_,fam Z G (fun S x => B/μ*L e 1 (ww S) x) gs (fun S => contDiff_const.mul (Ls ..)) ?_ ?_ (fun _ _ => div_nonneg (rb _).1 n0.le) _ μ n (by positivity) μ0.le n0 ?_ ?_,?_⟩
  --> ⊢ ∀ (U : ℝ → ℝ → ℝ), Sy fun x => ∑ i ∈ Z, U (G i x) (B / μ * L e 1 (ww i) x)
  · intro U i j s x
    --> U : ℝ → ℝ → ℝ;  i j : Fin 10;  s : ↑i < 5 ↔ ↑j < 5;  x : X
    --> ⊢ (fun x => …) (x ∘ ⇑(Equiv.swap i j)) = (fun x => ∑ i ∈ Z, U (G i x) (B / μ * L e 1 (ww i) x)) x
    obtain ⟨a,b,h⟩ := he.2 i j s
    --> a b : F5;  h : ∀ (k : F5), (Equiv.swap i j) (e k) = e ((Equiv.swap a b) k)
    generalize Equiv.swap a b=τ at h
    --> τ : Equiv.Perm F5;  h : ∀ (k : F5), (Equiv.swap i j) (e k) = e (τ k)
    refine sum_equiv τ.finsetCongr (by simp [Z]) fun S _ => ?_
    --> S : Finset F5;  x✝ : S ∈ Z
    --> ⊢ U (G S (x ∘ ⇑(Equiv.swap i j))) (B / μ * L e 1 (ww S) (x ∘ ⇑(Equiv.swap i j))) = U (G ((Equiv.finsetCongr τ) S) x) (B / μ * L e 1 (ww ((Equiv.finsetCongr τ) S)) x)
    have c : (S.map τ.toEmbedding)ᶜ=Sᶜ.map τ.toEmbedding := by ext; /-> ⊢ a✝ ∈ (map (Equiv.toEmbedding τ) S)ᶜ ↔ a✝ ∈ map (Equiv.toEmbedding τ) Sᶜ -/ simp
    congr 1
    --> ⊢ G S (x ∘ ⇑(Equiv.swap i j)) = G ((Equiv.finsetCongr τ) S) x
    · simp only [G,sg,ls,Equiv.finsetCongr_apply,c,sum_map,Function.comp,h,Equiv.coe_toEmbedding]
    --> ⊢ B / μ * L e 1 (ww S) (x ∘ ⇑(Equiv.swap i j)) = B / μ * L e 1 (ww ((Equiv.finsetCongr τ) S)) x
    · exact congrArg _ (Fintype.sum_equiv τ _ _ fun j => by simp [ww,h])
  --> ⊢ ∀ (x : X), ∃ i ∈ Z, ∀ j ∈ Z, j ≠ i → G j x = 0
  · intro x
    --> x : X
    have o (S) (h:S∈Z) (g:G S x≠0) : ∀ i∈S,∀ j∉S,x (e j) 0<x (e i) 0 := by
      obtain ⟨d,_,a,_,b⟩ := sgb (z1 h) (z2 h) n0 fun j => x (e j) 0
      --> d : ℝ;  left✝¹ : (gap S fun j => (x (e j)).ofLp 0) = max d 0
      --> a : (sg S n fun j => (x (e j)).ofLp 0) ≤ n * d;  left✝ : n * d - 8 ≤ sg S n fun j => (x (e j)).ofLp 0
      --> b : ∀ i ∈ S, ∀ j ∉ S, d ≤ (x (e i)).ofLp 0 - (x (e j)).ofLp 0
      intro i hi j hj
      --> i : F5;  hi : i ∈ S;  j : F5;  hj : j ∉ S
      by_contra q
      --> q : ¬(x (e j)).ofLp 0 < (x (e i)).ofLp 0  ⊢ False
      exact g (by dsimp only [G]; /-> ⊢ r (sg S n fun j => (x (e j)).ofLp 0) / n = 0 -/ rw [rz _ (by nlinarith [b i hi j hj]),zero_div])
    by_cases h:∃ S∈Z,G S x≠0
    --> h : ∃ S ∈ Z, G S x ≠ 0
    · obtain ⟨S,a,b⟩ := h
      --> S : Finset F5;  a : S ∈ Z;  b : G S x ≠ 0
      refine ⟨S,a,fun T c d => by_contra fun f => ?_⟩
      --> T : Finset F5;  c : T ∈ Z;  d : T ≠ S;  f : ¬G T x = 0  ⊢ False
      obtain ⟨i,i1,i2⟩ := not_subset.1 fun s:T⊆S => d (eq_of_subset_of_card_le s (by rw [zc a,zc c]))
      --> i : F5;  i1 : i ∈ T;  i2 : i ∉ S
      obtain ⟨j,j1,j2⟩ := not_subset.1 fun s:S⊆T => d (eq_of_subset_of_card_le s (by rw [zc a,zc c])).symm
      --> j : F5;  j1 : j ∈ S;  j2 : j ∉ T
      exact lt_asymm (o S a b j j1 i i2) (o T c f i i1 j j2)
    --> h : ¬∃ S ∈ Z, G S x ≠ 0
    · obtain ⟨S,_,s⟩ := exists_subset_card_eq (s:=(univ:Finset F5)) (n:=k) k5.le
      --> S : Finset F5;  left✝ : S ⊆ univ;  s : #S = k
      exact ⟨S,by simp [Z,s],fun j a _ => by_contra fun b => h ⟨j,a,b⟩⟩
  --> ⊢ ∀ i ∈ Z, ∀ (x : X), ∑ p, D (G i) x p ^ 2 ≤ 2
  · intro S h x
    --> S : Finset F5;  h : S ∈ Z;  x : X  ⊢ ∑ p, D (G S) x p ^ 2 ≤ 2
    obtain ⟨u,u0,u1,ud⟩ := lsd e (z1 h) (-n) x
    --> u : F5 → ℝ;  u0 : ∀ (j : F5), 0 ≤ u j ∧ u j ≤ 1;  u1 : ∑ j, u j = 1
    --> ud : ∀ (v : X), HasDerivAt (fun t => ls S (-n) fun j => ((x + t • v) (e j)).ofLp 0) (-n * L e 0 u v) 0
    obtain ⟨v,v0,v1,vd⟩ := lsd e (z2 h) n x
    --> v : F5 → ℝ;  v0 : ∀ (j : F5), 0 ≤ v j ∧ v j ≤ 1;  v1 : ∑ j, v j = 1
    --> vd : ∀ (v_1 : X), HasDerivAt (fun t => ls Sᶜ n fun j => ((x + t • v_1) (e j)).ofLp 0) (n * L e 0 v v_1) 0
    calc _  ≤  ∑ p,L e 0 (u-v) (bb p)^2 := sum_le_sum fun p _ => by
           --> p : J;  x✝ : p ∈ univ  ⊢ D (G S) x p ^ 2 ≤ L e 0 (u - v) (bb p) ^ 2
           have : D (G S) x p=smoothTransition (sg S n fun j => x (e j) 0)*L e 0 (u-v) (bb p) := by
             have q := ((rd _).comp (0:ℝ) ((ud (bb p)).fun_add (vd (bb p))).fun_neg).div_const n
             --> q : HasDerivAt (fun x_1 => (r ∘ fun i => -((ls S (-n) fun j => ((x + i • bb p) (e j)).ofLp 0) + ls Sᶜ n fun j => ((x + i • bb p) (e j)).ofLp 0)) x_1 / n) ((-((ls S (-n) fun j => ((x + 0 • bb p) (e j)).ofLp 0) + ls Sᶜ n fun j => ((x + 0 • bb p) (e j)).ofLp 0)).smoothTransition * -(-n * L e 0 u (bb p) + n * L e 0 v (bb p)) / n) 0
             rw [De (gs S) q]
             --> ⊢ (-((ls S (-n) fun j => ((x + 0 • bb p) (e j)).ofLp 0) + ls Sᶜ n fun j => ((x + 0 • bb p) (e j)).ofLp 0)).smoothTransition * -(-n * L e 0 u (bb p) + n * L e 0 v (bb p)) / n = …
             simp only [sg,zero_smul,add_zero,L,Pi.sub_apply,sub_mul,sum_sub_distrib]; field_simp; /-> ⊢ -((-((ls S (-n) fun j => (x (e j)).ofLp 0) + ls Sᶜ n fun j => (x (e j)).ofLp 0)).smoothTransition * (-∑ x, u x * (bb p (e x)).ofLp 0 + ∑ x, v x * (bb p (e x)).ofLp 0)) = (-((ls S (-n) fun j => (x (e j)).ofLp 0) + ls Sᶜ n fun j => (x (e j)).ofLp 0)).smoothTransition * (∑ x, u x * (bb p (e x)).ofLp 0 - ∑ x, v x * (bb p (e x)).ofLp 0) -/ ring
           rw [this,mul_pow]
           --> ⊢ (sg S n fun j => (x (e j)).ofLp 0).smoothTransition ^ 2 * L e 0 (u - v) (bb p) ^ 2 ≤ L e 0 (u - v) (bb p) ^ 2
           exact mul_le_of_le_one_left (sq_nonneg _) (pow_le_one₀ (smoothTransition.nonneg _) (smoothTransition.le_one _))
         _  ≤  ∑ j,(u j+v j) := by
           rw [Ln he.1]; refine sum_le_sum fun j _ => ?_
           --> j : F5;  x✝ : j ∈ univ  ⊢ (u - v) j ^ 2 ≤ u j + v j
           obtain ⟨_,_⟩ := u0 j
           --> left✝ : 0 ≤ u j;  right✝ : u j ≤ 1
           obtain ⟨_,_⟩ := v0 j
           --> left✝ : 0 ≤ v j;  right✝ : v j ≤ 1
           dsimp; /-> ⊢ (u j - v j) ^ 2 ≤ u j + v j -/ nlinarith
         _ = 2 := by rw [sum_add_distrib]; /-> ⊢ ∑ x, u x + ∑ x, v x = 2 -/ linarith
  --> ⊢ ∀ i ∈ Z, ∀ (x : X), ∑ p, D (fun x => B / μ * L e 1 (ww i) x) x p ^ 2 ≤ (17e-3 / μ) ^ 2 * (↑k * (5 - ↑k) / 5)
  · intro S h x
    --> S : Finset F5;  h : S ∈ Z;  x : X
    --> ⊢ ∑ p, D (fun x => B / μ * L e 1 (ww S) x) x p ^ 2 ≤ (17e-3 / μ) ^ 2 * (↑k * (5 - ↑k) / 5)
    simp only [Dm (Ls ..),Ld,mul_pow,←mul_sum,Ln he.1,div_pow,hB]
    --> ⊢ 17e-3 ^ 2 / μ ^ 2 * ∑ j, ww S j ^ 2 ≤ 17e-3 ^ 2 / μ ^ 2 * (↑k * (5 - ↑k) / 5)
    have this (j:F5) : ww S j^2=(if j∈S then 1-2*(k:ℝ)/5 else 0)+(k/5)^2 := by rw [ww,zc h]; /-> ⊢ ((if j ∈ S then 1 else 0) - ↑k / 5) ^ 2 = (if j ∈ S then 1 - 2 * ↑k / 5 else 0) + (↑k / 5) ^ 2 -/ split_ifs <;> ring
    refine le_of_eq (congrArg _ ?_)
    --> ⊢ ∑ j, ww S j ^ 2 = ↑k * (5 - ↑k) / 5
    simp [this,sum_add_distrib,zc h]; /-> ⊢ ↑k - ↑k * (2 * ↑k / 5) + 5 * (↑k / 5) ^ 2 = ↑k * (5 - ↑k) / 5 -/ ring
  --> ⊢ ∀ (x : X) (p : J), |μ * ∑ i ∈ Z, Q 0 2 2 1 (n * G i x) * (G i x * D (fun x => B / μ * L e 1 (ww i) x) x p) - …| ≤ …
  · intro x p
    --> x : X;  p : J
    rw [mul_sum,mul_sum,←sum_sub_distrib,sum_div]
    --> ⊢ |∑ x_1 ∈ Z, (μ * (Q 0 2 2 1 (n * G x_1 x) * (G x_1 x * D (fun x => B / μ * L e 1 (ww x_1) x) x p)) - B * ((gap x_1 fun j => (x (e j)).ofLp 0) * L e 1 (ww x_1) (bb p)))| ≤ ∑ i with #i = k, 11 * |B * L e 1 (ww i) (bb p)| / n
    refine (abs_sum_le_sum_abs _ _).trans (sum_le_sum fun S h => ?_)
    --> S : Finset F5;  h : S ∈ Z
    --> ⊢ |μ * (Q 0 2 2 1 (n * G S x) * (G S x * D (fun x => B / μ * L e 1 (ww S) x) x p)) - B * ((gap S fun j => (x (e j)).ofLp 0) * L e 1 (ww S) (bb p))| ≤ 11 * |B * L e 1 (ww S) (bb p)| / n
    obtain ⟨d,a,b,c,_⟩ := sgb (z1 h) (z2 h) n0 fun j => x (e j) 0
    --> d : ℝ;  a : (gap S fun j => (x (e j)).ofLp 0) = max d 0
    --> b : (sg S n fun j => (x (e j)).ofLp 0) ≤ n * d;  c : n * d - 8 ≤ sg S n fun j => (x (e j)).ofLp 0
    --> right✝ : ∀ i ∈ S, ∀ j ∉ S, d ≤ (x (e i)).ofLp 0 - (x (e j)).ofLp 0
    simp only [Dm (Ls ..),Ld,a,G,mul_div_cancel₀ _ n0.ne']
    --> ⊢ |μ * (Q 0 2 2 1 (r (sg S n fun j => (x (e j)).ofLp 0)) * (r (sg S n fun j => (x (e j)).ofLp 0) / n * (B / μ * L e 1 (ww S) (bb p)))) - B * (max d 0 * L e 1 (ww S) (bb p))| ≤ 11 * |B * L e 1 (ww S) (bb p)| / n
    generalize (sg S n fun j => x (e j) 0)=t at *
    --> t : ℝ;  b : t ≤ n * d;  c : n * d - 8 ≤ t
    --> ⊢ |μ * (Q 0 2 2 1 (r t) * (r t / n * (B / μ * L e 1 (ww S) (bb p)))) - B * (max d 0 * L e 1 (ww S) (bb p))| ≤ 11 * |B * L e 1 (ww S) (bb p)| / n
    have q : |Q 0 2 2 1 (r t)*r t-n*max d 0| ≤ 11 := by
      obtain ⟨r0,r1,r2⟩ := rb t
      --> r0 : 0 ≤ r t;  r1 : t - 1 ≤ r t;  r2 : r t ≤ max t 0
      have := Qb _ r0
      --> this : r t - 2 ≤ Q 0 2 2 1 (r t) * r t ∧ Q 0 2 2 1 (r t) * r t ≤ r t
      have := r2.trans (max_le_max b le_rfl)
      --> this : r t ≤ max (n * d) 0
      rw [mul_max_of_nonneg _ _ n0.le,mul_zero,abs_le]
      --> ⊢ -11 ≤ Q 0 2 2 1 (r t) * r t - max (n * d) 0 ∧ Q 0 2 2 1 (r t) * r t - max (n * d) 0 ≤ 11
      rcases max_cases (n*d) 0 with w|w <;> constructor <;> linarith
    calc _ = |(Q 0 2 2 1 (r t)*r t-n*max d 0)*(B*L e 1 (ww S) (bb p))/n| := by congr 1; /-> ⊢ μ * (Q 0 2 2 1 (r t) * (r t / n * (B / μ * L e 1 (ww S) (bb p)))) - B * (max d 0 * L e 1 (ww S) (bb p)) = (Q 0 2 2 1 (r t) * r t - n * max d 0) * (B * L e 1 (ww S) (bb p)) / n -/ field_simp
         _  ≤  _ := by rw [abs_div,abs_mul,abs_of_pos n0]; /-> ⊢ |Q 0 2 2 1 (r t) * r t - n * max d 0| * |B * L e 1 (ww S) (bb p)| / n ≤ 11 * |B * L e 1 (ww S) (bb p)| / n -/ gcongr
lemma blk {e} (he:Bl e) (B:ℝ) (hB:B^2=0.017^2) : M (fun x p => B*∑ j,x (e j) 0*bb p (e j) 1) (fun _ => 0.304039) := by
  have m : M (fun x p => B*L e 1 (fun j => x (e j) 0-(∑ j,x (e j) 0)/5) (bb p)) (fun _ => 0.2870388) := by
    refine Mc (by unfold L; fun_prop) continuous_const fun _ _ ε h => ?_
    --> x✝¹ : Set X;  x✝ : IsCompact x✝¹;  ε : ℝ;  h : ε > 0
    --> ⊢ ∃ b d, M b d ∧ ∀ x ∈ x✝¹, (∀ (p : J), |b x p - …| ≤ ε) ∧ d x ≤ 0.2870388 + ε
    obtain ⟨n,n0,N⟩ := ((Filter.eventually_gt_atTop (0:ℝ)).and (Filter.eventually_all.2 fun p:J => (Filter.tendsto_id.const_div_atTop (∑ k:Fin 4,∑ S with S.card=k.val+1,11*|B*L e 1 (ww S) (bb p)|)).eventually_le_const h)).exists
    --> n : ℝ;  n0 : 0 < n
    --> N : ∀ (i : J), (∑ k, ∑ S with #S = ↑k + 1, 11 * |B * L e 1 (ww S) (bb i)|) / id n ≤ ε
    choose a m b using fun k:Fin 4 => lev he B hB n n0 (k.val+1) (by omega) (by omega) (if k.val=0 ∨ k.val=3 then 0.010752 else 0.013168) (by positivity)
    --> a : Fin 4 → X → J → ℝ
    --> m : ∀ (k : Fin 4), M (a k) fun x => (if ↑k = 0 ∨ ↑k = 3 then 10752e-6 else 13168e-6) * (3 / 2 * (2 + (17e-3 / if ↑k = 0 ∨ ↑k = 3 then 10752e-6 else 13168e-6) ^ 2 * (↑(↑k + 1) * (5 - ↑(↑k + 1)) / 5)))
    --> b : ∀ (k : Fin 4) (x : X) (p : J), |a k x p - B * ∑ S with #S = ↑k + 1, (gap S fun j => (x (e j)).ofLp 0) * L e 1 (ww S) (bb p)| ≤ (∑ S with #S = ↑k + 1, 11 * |B * L e 1 (ww S) (bb p)|) / n
    refine ⟨_,_,Ms univ fun k _ => m k,fun x _ => ⟨fun p => ?_,?_⟩⟩
    --> x✝¹ : IsCompact x✝²;  x : X;  x✝ : x ∈ x✝²;  p : J
    --> ⊢ |(∑ i, a i) x p - B * L e 1 (fun j => (x (e j)).ofLp 0 - (∑ j, (x (e j)).ofLp 0) / 5) (bb p)| ≤ ε
    · refine le_trans ?_ (N p)
      --> ⊢ … ≤ (∑ k, ∑ S with #S = ↑k + 1, 11 * |B * L e 1 (ww S) (bb p)|) / id n
      rw [sum_div (a:=id n)]
      --> ⊢ … ≤ ∑ i, (∑ S with #S = ↑i + 1, 11 * |B * L e 1 (ww S) (bb p)|) / id n
      refine le_trans (le_of_eq ?_) ((abs_sum_le_sum_abs _ _).trans (sum_le_sum fun k _ => b k x p))
      --> ⊢ … = |∑ i, (a i x p - B * ∑ S with #S = ↑i + 1, (gap S fun j => (x (e j)).ofLp 0) * L e 1 (ww S) (bb p))|
      rw [sum_sub_distrib,←mul_sum,Finset.sum_apply,Finset.sum_apply]
      --> ⊢ |∑ c, a c x p - …| = |∑ x_1, a x_1 x p - B * ∑ i, …|
      congr 3
      --> ⊢ L e 1 (fun j => (x (e j)).ofLp 0 - (∑ j, (x (e j)).ofLp 0) / 5) (bb p) = ∑ i, ∑ S with #S = ↑i + 1, (gap S fun j => (x (e j)).ofLp 0) * L e 1 (ww S) (bb p)
      trans ∑ S,gap S (fun j => x (e j) 0)*L e 1 (ww S) (bb p)
      --> ⊢ L e 1 (fun j => (x (e j)).ofLp 0 - (∑ j, (x (e j)).ofLp 0) / 5) (bb p) = ∑ S, (gap S fun j => (x (e j)).ofLp 0) * L e 1 (ww S) (bb p)
      · simp only [L,mul_sum,←mul_assoc]; rw [sum_comm]; /-> ⊢ ∑ x_1, ((x (e x_1)).ofLp 0 - (∑ x_2, (x (e x_2)).ofLp 0) / 5) * (bb p (e x_1)).ofLp 1 = ∑ y, ∑ x_1, (gap x_1 fun x_2 => (x (e x_2)).ofLp 0) * ww x_1 y * (bb p (e y)).ofLp 1 -/ simp only [←sum_mul,gid]
      --> ⊢ ∑ S, … = ∑ i, ∑ S with #S = ↑i + 1, (gap S fun j => (x (e j)).ofLp 0) * L e 1 (ww S) (bb p)
      simp only [sum_filter]; rw [sum_comm]
      --> ⊢ ∑ x_1, (gap x_1 fun j => (x (e j)).ofLp 0) * L e 1 (ww x_1) (bb p) = ∑ y, ∑ x_1, if #y = ↑x_1 + 1 then (gap y fun j => (x (e j)).ofLp 0) * L e 1 (ww y) (bb p) else 0
      refine sum_congr rfl fun S _ => ?_
      --> x✝² : IsCompact x✝³;  x✝¹ : x ∈ x✝³;  S : Finset F5;  x✝ : S ∈ univ
      --> ⊢ (gap S fun j => (x (e j)).ofLp 0) * L e 1 (ww S) (bb p) = ∑ x_1, if #S = ↑x_1 + 1 then (gap S fun j => (x (e j)).ofLp 0) * L e 1 (ww S) (bb p) else 0
      have : S.card ≤ 5 := card_le_univ S
      interval_cases c:S.card <;> simp [Fin.sum_univ_four] <;> right
      --> c : #S = 0;  this : 0 ≤ 5  ⊢ L e 1 (ww S) (bb p) = 0
      · simp [card_eq_zero.1 c,L,ww]
      --> c : #S = 5;  this : 5 ≤ 5  ⊢ L e 1 (ww S) (bb p) = 0
      · simp [eq_univ_of_card S c,L,ww]
    --> x✝¹ : IsCompact x✝²;  x : X;  x✝ : x ∈ x✝²
    --> ⊢ (∑ i, fun x => (if ↑i = 0 ∨ ↑i = 3 then 10752e-6 else 13168e-6) * (3 / 2 * (2 + (17e-3 / if ↑i = 0 ∨ ↑i = 3 then 10752e-6 else 13168e-6) ^ 2 * (↑(↑i + 1) * (5 - ↑(↑i + 1)) / 5)))) x ≤ 0.2870388 + ε
    · norm_num [Fin.sum_univ_succ]; /-> ⊢ 661451863 / 2304400000 ≤ 717597 / 2500000 + ε -/ linarith
  --> m : M (fun x p => B * L e 1 (fun j => (x (e j)).ofLp 0 - (∑ j, (x (e j)).ofLp 0) / 5) (bb p)) fun x => 0.2870388
  have sy (k c) : Sy (L e k fun _ => c) := by
    intro i j s x
    --> i j : Fin 10;  s : ↑i < 5 ↔ ↑j < 5;  x : X
    --> ⊢ L e k (fun x => c) (x ∘ ⇑(Equiv.swap i j)) = L e k (fun x => c) x
    obtain ⟨a,b,h⟩ := he.2 i j s
    --> a b : F5;  h : ∀ (k : F5), (Equiv.swap i j) (e k) = e ((Equiv.swap a b) k)
    exact Fintype.sum_equiv (Equiv.swap a b) _ _ fun j => by simp [h]
  --> sy : ∀ (k : Fin 3) (c : ℝ), Sy (L e k fun x => c)
  refine ((m.add (flat (Ls ..) (Ls ..) (sy 0 0.04123) (sy 1 (B/0.4123)))).eq (fun x p => ?_) fun _ => rfl).le continuous_const fun x => ?_
  --> x : X;  p : J
  --> ⊢ ((fun x p => B * L e 1 (fun j => (x (e j)).ofLp 0 - (∑ j, (x (e j)).ofLp 0) / 5) (bb p)) + fun x p => 2 * L e 0 (fun x => 4123e-5) x * D (L e 1 fun x => B / 0.4123) x p) x p = …
  · simp only [Pi.add_apply,Ld,L,Fin.sum_univ_five]; ring
  --> x : X
  --> ⊢ ((fun x => 0.2870388) + fun x => ∑ p, (D (L e 0 fun x => 4123e-5) x p ^ 2 + D (L e 1 fun x => B / 0.4123) x p ^ 2)) x ≤ 0.304039
  · simp only [Pi.add_apply,Ld,sum_add_distrib,Ln he.1,div_pow,hB]; /-> ⊢ 0.2870388 + (∑ j, 4123e-5 ^ 2 + ∑ x, 17e-3 ^ 2 / 0.4123 ^ 2) ≤ 0.304039 -/ norm_num
def AA (B:ℝ) (x:X) (p:J) : ℝ := (!₂[-B*x p.1 1/2,B*x p.1 0/2,0] : Space) p.2
lemma full (B:ℝ) (h:B^2=0.017^2) : M (AA B) (fun _ => 2*0.304039) := by
  have a := blk (e:=![0,1,2,3,4]) (by unfold Bl; decide +kernel) B h
  --> a : M (fun x p => B * ∑ j, (x (![0, 1, 2, 3, 4] j)).ofLp 0 * (bb p (![0, 1, 2, 3, 4] j)).ofLp 1) fun x => 0.304039
  have b := blk (e:=![5,6,7,8,9]) (by unfold Bl; decide +kernel) B h
  --> b : M (fun x p => B * ∑ j, (x (![5, 6, 7, 8, 9] j)).ofLp 0 * (bb p (![5, 6, 7, 8, 9] j)).ofLp 1) fun x => 0.304039
  have s : Sm fun x:X => ∑ i,-B/2*(x i 0*x i 1) := by fun_prop
  refine ((a.add b).add (gau s fun i j _ x => Fintype.sum_equiv (Equiv.swap i j) _ _ fun _ => rfl)).eq (fun x p => ?_) fun x => by norm_num
  --> x : X;  p : J
  --> ⊢ (((fun x p => B * ∑ j, (x (![0, 1, 2, 3, 4] j)).ofLp 0 * (bb p (![0, 1, 2, 3, 4] j)).ofLp 1) + fun x p => B * ∑ j, (x (![5, 6, 7, 8, 9] j)).ofLp 0 * (bb p (![5, 6, 7, 8, 9] j)).ofLp 1) + D fun x => ∑ i, -B / 2 * ((x i).ofLp 0 * (x i).ofLp 1)) x p = AA B x p
  simp only [Pi.add_apply]
  --> ⊢ B * ∑ x_1, (x (![0, 1, 2, 3, 4] x_1)).ofLp 0 * (bb p (![0, 1, 2, 3, 4] x_1)).ofLp 1 + B * ∑ x_1, (x (![5, 6, 7, 8, 9] x_1)).ofLp 0 * (bb p (![5, 6, 7, 8, 9] x_1)).ofLp 1 + D (fun x => ∑ x_1, -B / 2 * ((x x_1).ofLp 0 * (x x_1).ofLp 1)) x p = AA B x p
  rw [De s (HasDerivAt.fun_sum fun i _ => ((co x (bb p) i 0).fun_mul (co x (bb p) i 1)).const_mul _)]
  --> ⊢ … + ∑ i, -B / 2 * ((bb p i).ofLp 0 * ((x + 0 • bb p) i).ofLp 1 + ((x + 0 • bb p) i).ofLp 0 * (bb p i).ofLp 1) = AA B x p
  trans ∑ i,(B/2*x i 0*bb p i 1-B/2*x i 1*bb p i 0)
  --> ⊢ … = ∑ i, (B / 2 * (x i).ofLp 0 * (bb p i).ofLp 1 - B / 2 * (x i).ofLp 1 * (bb p i).ofLp 0)
  · simp [Fin.sum_univ_succ]; ring
  --> ⊢ ∑ i, (B / 2 * (x i).ofLp 0 * (bb p i).ofLp 1 - B / 2 * (x i).ofLp 1 * (bb p i).ofLp 0) = AA B x p
  obtain ⟨i,k⟩ := p
  --> i : Fin 10;  k : Fin 3
  --> ⊢ ∑ i_1, (B / 2 * (x i_1).ofLp 0 * (bb (i, k) i_1).ofLp 1 - B / 2 * (x i_1).ofLp 1 * (bb (i, k) i_1).ofLp 0) = AA B x (i, k)
  fin_cases k <;> simp [bv,AA] <;> ring
lemma li0 : LocallyIntegrable fun x:Space => 1/‖x‖ := by
  refine locallyIntegrable_of_norm_le_rpow (C:=1) (α:=1) (by simp) (by simp) (.of_forall fun x => by simp [rpow_neg_one]) (Measurable.aestronglyMeasurable (by fun_prop))
lemma li1 (i:Fin 10) (c:(Fin 9→Space)→Space) (h:Continuous c) : LocallyIntegrable fun x:X => 1/‖x i-c (fun j => x (i.succAbove j))‖ := …  -- left out, as it's proved elsewhere
abbrev mol := molecule 10 5 nuclei
def VV (E:ℝ) (x:X) := 2*(mol.potential x-E)
lemma li (E) : LocallyIntegrable (VV E) := by
  refine LocallyIntegrable.smul (LocallyIntegrable.sub (LocallyIntegrable.add ?_ (locallyIntegrable_const _)) (locallyIntegrable_const E)) (2:ℝ)
  --> ⊢ LocallyIntegrable (coulomb nuclei) volume
  refine locallyIntegrable_finset_sum _ fun i _ => LocallyIntegrable.sub (locallyIntegrable_finset_sum _ fun j h => ?_) ?_
  --> i : Fin 10;  x✝ : i ∈ univ;  j : Fin 10;  h : j ∈ Iio i
  --> ⊢ LocallyIntegrable (fun a => 1 / ‖a i - a j‖) volume
  · obtain ⟨k,rfl⟩ := Fin.exists_succAbove_eq (mem_Iio.1 h).ne
    --> k : Fin 9;  h : i.succAbove k ∈ Iio i
    --> ⊢ LocallyIntegrable (fun a => 1 / ‖a i - a (i.succAbove k)‖) volume
    exact li1 i (fun b => b k) (by fun_prop)
  --> i : Fin 10;  x✝ : i ∈ univ
  --> ⊢ LocallyIntegrable (fun a => (List.map (fun n => n.1 / ‖a i - n.2‖) nuclei).sum) volume
  · induction nuclei with
    --> ⊢ LocallyIntegrable (fun a => (List.map (fun n => n.1 / ‖a i - n.2‖) []).sum) volume
    | nil => exact locallyIntegrable_const _
    | cons a l h =>
      --> a : ℝ × Space;  l : List (ℝ × Space)
      --> h : LocallyIntegrable (fun a => (List.map (fun n => n.1 / ‖a i - n.2‖) l).sum) volume
      --> ⊢ LocallyIntegrable (fun a_1 => (List.map (fun n => n.1 / ‖a_1 i - n.2‖) (a :: l)).sum) volume
      simp only [List.map_cons,List.sum_cons]
      --> ⊢ LocallyIntegrable (fun a_1 => a.1 / ‖a_1 i - a.2‖ + (List.map (fun n => n.1 / ‖a_1 i - n.2‖) l).sum) volume
      refine LocallyIntegrable.add ?_ h
      --> ⊢ LocallyIntegrable (fun a_1 => a.1 / ‖a_1 i - a.2‖) volume
      simpa [Pi.smul_def,div_eq_mul_inv] using (li1 i (fun _ => a.2) continuous_const).smul a.1
def EE (A f) := ∫ x,en A (VV 0) f x/2
lemma sh {A f} (a:Continuous A) (h:Ad f) (E) : ∫ x,en A (VV E) f x=2*(EE A f-E*∫ x,‖f x‖^2) := by
  rw [EE,←integral_const_mul,←integral_sub ((ei a (li 0) h).div_const 2) ((ni h).const_mul _),←integral_const_mul]
  --> ⊢ ∫ (x : X), en A (VV E) f x = ∫ (a : X), 2 * (en A (VV 0) f a / 2 - E * ‖f a‖ ^ 2)
  congr 1; ext x; simp only [en,VV]; /-> x : X  ⊢ ∑ p, kk A f x p + 2 * (mol.potential x - E) * ‖f x‖ ^ 2 = 2 * ((∑ p, kk A f x p + 2 * (mol.potential x - 0) * ‖f x‖ ^ 2) / 2 - E * ‖f x‖ ^ 2) -/ ring
lemma nor {A f E} (a:Continuous A) (h:Ad f) (H:∀ (c:ℝ) g,(∀ x,g x=c*f x) → Ad g → ∫ x,‖g x‖^2=1 → E ≤ EE A g) : 0 ≤ ∫ x,en A (VV E) f x := by
  rcases (show 0 ≤ ∫ x,‖f x‖^2 by positivity).eq_or_lt with z|z
  --> z : 0 = ∫ (x : X), ‖f x‖ ^ 2
  · have q := (integral_eq_zero_iff_of_nonneg (fun x => sq_nonneg ‖f x‖) (ni h)).1 z.symm
    --> q : (fun x => ‖f x‖ ^ 2) =ᵐ[volume] 0
    have := Measure.eq_of_ae_eq q (h.1.continuous.norm.pow 2) continuous_const
    --> this : (fun x => ‖f x‖ ^ 2) = 0
    have : f=fun _ => 0 := funext fun x => by simpa using congrFun this x
    --> this : f = fun x => 0
    simp [this,en,kk,D]
  --> z : 0 < ∫ (x : X), ‖f x‖ ^ 2
  obtain ⟨c,hc⟩ : ∃ c:ℝ,c^2=(∫ x,‖f x‖^2)⁻¹ := ⟨_,sq_sqrt (inv_pos.2 z).le⟩
  let g := tw (fun _ => c) (fun _ => 0) f
  have ag : Ad g := twa contDiff_const contDiff_const (fun _ _ _ _ => rfl) (fun _ _ _ _ => rfl) h
  have n : ∫ x,‖g x‖^2=1 := by simp only [g,twn,integral_const_mul,hc]; /-> ⊢ (∫ (x : X), ‖f x‖ ^ 2)⁻¹ * ∫ (x : X), ‖f x‖ ^ 2 = 1 -/ exact inv_mul_cancel₀ z.ne'
  have e (x) : en A (VV E) g x=c^2*en A (VV E) f x := by
    simp only [en,g,twn,twk contDiff_const contDiff_const h.1]
    --> ⊢ ∑ x_1, ‖↑c * (D f x x_1 + Complex.I * ↑(A x x_1 + D (fun x => 0) x x_1) * f x) + ↑(D (fun x => c) x x_1) * f x‖ ^ 2 + VV E x * (c ^ 2 * ‖f x‖ ^ 2) = c ^ 2 * (∑ p, kk A f x p + VV E x * ‖f x‖ ^ 2)
    simp [kk,D,mul_pow,←mul_sum]; /-> ⊢ c ^ 2 * ∑ i, ‖(fderiv ℝ f x) (bb i) + Complex.I * ↑(A x i) * f x‖ ^ 2 + VV E x * (c ^ 2 * ‖f x‖ ^ 2) = c ^ 2 * (∑ p, ‖(fderiv ℝ f x) (bb p) + Complex.I * ↑(A x p) * f x‖ ^ 2 + VV E x * ‖f x‖ ^ 2) -/ ring
  have s := sh a ag E
  --> s : ∫ (x : X), en A (VV E) g x = 2 * (EE A g - E * ∫ (x : X), ‖g x‖ ^ 2)
  simp only [e,n,integral_const_mul,hc] at s
  --> s : (∫ (x : X), ‖f x‖ ^ 2)⁻¹ * ∫ (a : X), en A (VV E) f a = 2 * (EE A g - E * 1)
  have := H c g (by simp [g,tw]) ag n
  --> this : E ≤ EE A g
  exact nonneg_of_mul_nonneg_right (by linarith) (inv_pos.2 z)
def SS (A) := {E | ∃ f,Ad f ∧ ∫ x,‖f x‖^2=1 ∧ E=EE A f}
lemma ssb {A} (a:Continuous A) (E) : E∈lowerBounds (SS A) ↔ P A (VV E) := by
  refine ⟨fun H f h => nor a h fun _ g _ b n => H ⟨g,b,n,rfl⟩,?_⟩
  --> ⊢ P A (VV E) → E ∈ lowerBounds (SS A)
  rintro H _ ⟨f,h,n,rfl⟩
  --> H : P A (VV E);  f : X → ℂ;  h : Ad f;  n : ∫ (x : X), ‖f x‖ ^ 2 = 1  ⊢ E ≤ EE A f
  have := H f h
  --> this : 0 ≤ ∫ (x : X), en A (VV E) f x
  rw [sh a h,n] at this; /-> this : 0 ≤ 2 * (EE A f - E * 1) -/ linarith
lemma Do {u:X→ℝ} (h:Sm u) (x p) : D (fun x => (u x:ℂ)) x p=(D u x p:ℝ) := De (by fun_prop) (Dh h x p).ofReal_comp
lemma er {u:X→ℝ} (h:Sm u) : EE 0 (fun x => (u x:ℂ))=mol.energy u := by
  unfold EE Particles.energy; congr 1; ext x
  --> x : X  ⊢ en 0 (VV 0) (fun x => ↑(u x)) x / 2 = kinetic mol.mass u x + mol.potential x * u x ^ 2
  simp only [en,kk,Do h]
  --> ⊢ (∑ p, ‖↑(D u x p) + Complex.I * ↑(0 x p) * ↑(u x)‖ ^ 2 + VV 0 x * ‖↑(u x)‖ ^ 2) / 2 = …
  simp [VV,kinetic,D,bb,Fintype.sum_prod_type,molecule,←sum_div]; /-> ⊢ (∑ x_1, ∑ x_2, (fderiv ℝ u x) (Pi.single x_1 (EuclideanSpace.single x_2 1)) ^ 2 + 2 * (coulomb nuclei x + nuclearRepulsion nuclei) * u x ^ 2) / 2 = (∑ i, ∑ i_1, (fderiv ℝ u x) (Pi.single i (EuclideanSpace.single i_1 1)) ^ 2) / 2 + (coulomb nuclei x + nuclearRepulsion nuclei) * u x ^ 2 -/ ring
lemma ar {u:X→ℝ} (h:Sm u) (c:HasCompactSupport u) (p:Pauli 5 u) : Ad fun x => (u x:ℂ) :=
  ⟨by fun_prop,c.comp_left Complex.ofReal_zero,p,by simp [Pauli]⟩
lemma rsb (E) : E∈lowerBounds (mol.energy '' {u | mol.IsState u}) ↔ P 0 (VV E) := by
  constructor
  --> ⊢ E ∈ lowerBounds (mol.energy '' {u | mol.IsState u}) → P 0 (VV E)
  · intro H f h
    --> H : E ∈ lowerBounds (mol.energy '' {u | mol.IsState u});  f : X → ℂ;  h : Ad f
    --> ⊢ 0 ≤ ∫ (x : X), en 0 (VV E) f x
    have k (u:X→ℝ) (s:Sm u) (a:Ad fun x => (u x:ℂ)) : 0 ≤ ∫ x,en 0 (VV E) (fun x => (u x:ℂ)) x := by
      refine nor continuous_const a fun c g e b n => ?_
      --> c : ℝ;  g : X → ℂ;  e : ∀ (x : X), g x = ↑c * ↑(u x);  b : Ad g;  n : ∫ (x : X), ‖g x‖ ^ 2 = 1
      --> ⊢ E ≤ EE 0 g
      obtain rfl : g=fun x => ((c*u x:ℝ):ℂ) := by ext x; /-> x : X  ⊢ g x = ↑(c * u x) -/ simp [e]
      --> ⊢ E ≤ EE 0 fun x => ↑(c * u x)
      rw [er (by fun_prop)]
      --> ⊢ E ≤ mol.energy fun x => c * u x
      exact H ⟨_,⟨by fun_prop,b.2.1.comp_left Complex.zero_re,b.2.2.1,by simpa [mul_pow] using n⟩,rfl⟩
    have r : Sm fun x => (f x).re := Complex.reCLM.contDiff.comp h.1
    have i : Sm fun x => (f x).im := Complex.imCLM.contDiff.comp h.1
    have a := ar r (h.2.1.comp_left Complex.zero_re) h.2.2.1
    --> a : Ad fun x => ↑(f x).re
    have b := ar i (h.2.1.comp_left Complex.zero_im) h.2.2.2
    --> b : Ad fun x => ↑(f x).im
    refine (add_nonneg (k _ r a) (k _ i b)).trans_eq ?_
    --> ⊢ (∫ (x : X), en 0 (VV E) (fun x => ↑(f x).re) x) + ∫ (x : X), en 0 (VV E) (fun x => ↑(f x).im) x = ∫ (x : X), en 0 (VV E) f x
    rw [←integral_add (ei continuous_zero (li E) a) (ei continuous_zero (li E) b)]
    --> ⊢ ∫ (a : X), en 0 (VV E) (fun x => ↑(f x).re) a + en 0 (VV E) (fun x => ↑(f x).im) a = ∫ (x : X), en 0 (VV E) f x
    congr 1; ext x
    --> x : X  ⊢ en 0 (VV E) (fun x => ↑(f x).re) x + en 0 (VV E) (fun x => ↑(f x).im) x = en 0 (VV E) f x
    have d (p) : D (fun x => (f x).re) x p=(D f x p).re := De r (Complex.reCLM.hasFDerivAt.comp_hasDerivAt 0 (Dh h.1 x p))
    have e (p) : D (fun x => (f x).im) x p=(D f x p).im := De i (Complex.imCLM.hasFDerivAt.comp_hasDerivAt 0 (Dh h.1 x p))
    simp [en,kk,Do r,Do i,d,e,ns,sum_add_distrib]; /-> ⊢ ∑ p, (D f x p).re ^ 2 + VV E x * (f x).re ^ 2 + (∑ p, (D f x p).im ^ 2 + VV E x * (f x).im ^ 2) = ∑ x_1, (D f x x_1).re ^ 2 + ∑ x_1, (D f x x_1).im ^ 2 + VV E x * ((f x).re ^ 2 + (f x).im ^ 2) -/ ring
  --> ⊢ P 0 (VV E) → E ∈ lowerBounds (mol.energy '' {u | mol.IsState u})
  · rintro H _ ⟨u,⟨a,b,c,d⟩,rfl⟩
    --> H : P 0 (VV E);  u : (Fin 10 → Space) → ℝ;  a : ContDiff ℝ (↑⊤) u;  b : HasCompactSupport u
    --> c : mol.Allowed u;  d : ∫ (x : Fin 10 → Space), u x ^ 2 = 1  ⊢ E ≤ mol.energy u
    exact (ssb continuous_zero E).2 H ⟨_,ar a b c,by simpa using d,(er a).symm⟩
lemma cmp2 (S T:Set ℝ) (c:ℝ) (h:0 ≤ c) (a:∀ E∈lowerBounds S,E-c∈lowerBounds T) (b:∀ E∈lowerBounds T,E-c∈lowerBounds S) : sInf S-c ≤ sInf T := by
  have k (S T:Set ℝ) (a:∀ E∈lowerBounds S,E-c∈lowerBounds T) (s:S=∅) : T=∅ :=
    Set.eq_empty_of_forall_notMem fun t m => by have := a (t+c+1) (by simp [s]) m; /-> a✝ : ∀ E ∈ lowerBounds S✝, E - c ∈ lowerBounds T✝;  b : ∀ E ∈ lowerBounds T✝, E - c ∈ lowerBounds S✝;  s : S = ∅;  t : ℝ;  m : t ∈ T;  this : t + c + 1 - c ≤ t  ⊢ False -/ linarith
  rcases S.eq_empty_or_nonempty with s|s
  --> s : S = ∅
  · simp [s,k S T a s,h]
  --> s : S.Nonempty
  rcases T.eq_empty_or_nonempty with t|t
  --> t : T = ∅
  · simp [t,k T S b t,h]
  --> t : T.Nonempty
  by_cases d:BddBelow S
  --> d : BddBelow S
  · exact le_csInf t (a _ fun _ m => csInf_le d m)
  --> d : ¬BddBelow S
  rw [Real.sInf_of_not_bddBelow d,Real.sInf_of_not_bddBelow fun ⟨E,e⟩ => d ⟨_,b E e⟩]; /-> ⊢ 0 - c ≤ 0 -/ linarith
lemma fin : |quantity| ≤ 0.304039 := by
  have q : quantity=sInf (SS (AA 0.017))-sInf (mol.energy '' {u | mol.IsState u}) := by
    unfold quantity energyInField
    --> ⊢ ((molecule 10 5 nuclei).magneticEnergy fun r => !₂[-17e-3 * r.ofLp 1 / 2, 17e-3 * r.ofLp 0 / 2, 0]) + 17e-3 * (↑5 - ↑10 / 2) - (molecule 10 5 nuclei).groundEnergy = …
    rw [show ((5:ℕ):ℝ)-((10:ℕ):ℝ)/2=0 by norm_num,mul_zero,add_zero]
    --> ⊢ … - (molecule 10 5 nuclei).groundEnergy = …
    refine congrArg (fun S:Set ℝ => sInf S-_) (Set.ext fun E => exists_congr fun f => ?_)
    --> E : ℝ;  f : (Fin 10 → Space) → ℂ  ⊢ (long)
    simp only [Ad,and_assoc]
    iterate 5 refine and_congr Iff.rfl ?_
    --> ⊢ E = ∫ (x : Fin 10 → Space), ∑ x_1, ∑ x_2, ‖(fderiv ℝ f x) (Pi.single x_1 (EuclideanSpace.single x_2 1)) + Complex.I * ↑(![-17e-3 * (x x_1).ofLp 1 / 2, 17e-3 * (x x_1).ofLp 0 / 2, 0] x_2) * f x‖ ^ 2 / (2 * (molecule 10 5 nuclei).mass x_1) + (molecule 10 5 nuclei).potential x * ‖f x‖ ^ 2 ↔ E = EE (AA 17e-3) f
    refine Eq.congr_right (congrArg _ (funext fun x => ?_))
    --> x : Fin 10 → Space  ⊢ … = en (AA 17e-3) (VV 0) f x / 2
    simp only [en,kk,D,bb,AA,VV,Fintype.sum_prod_type,molecule,mul_one,←sum_div]; /-> ⊢ (∑ i, ∑ i_1, ‖(fderiv ℝ f x) (Pi.single i (EuclideanSpace.single i_1 1)) + Complex.I * ↑(![-17e-3 * (x i).ofLp 1 / 2, 17e-3 * (x i).ofLp 0 / 2, 0] i_1) * f x‖ ^ 2) / 2 + (coulomb nuclei x + nuclearRepulsion nuclei) * ‖f x‖ ^ 2 = (∑ x_1, ∑ x_2, … + 2 * (coulomb nuclei x + nuclearRepulsion nuclei - 0) * ‖f x‖ ^ 2) / 2 -/ ring
  have m := full 0.017 rfl
  --> m : M (AA 17e-3) fun x => 2 * 0.304039
  have n := full (-0.017) (by norm_num)
  --> n : M (AA (-17e-3)) fun x => 2 * 0.304039
  have v (E) : VV E+(fun _ => 2*0.304039)=VV (E-0.304039) := by ext x; simp only [VV,Pi.add_apply]; /-> x : X  ⊢ 2 * (mol.potential x - E) + 2 * 0.304039 = 2 * (mol.potential x - (E - 0.304039)) -/ ring
  --> v : ∀ (E : ℝ), (VV E + fun x => 2 * 0.304039) = VV (E - 0.304039)
  have z : AA 0.017+AA (-0.017)=0 := by
    ext x ⟨i,k⟩; /-> x : X;  i : Fin 10;  k : Fin 3  ⊢ (AA 17e-3 + AA (-17e-3)) x (i, k) = 0 x (i, k) -/ fin_cases k <;> simp [AA] <;> ring
  have a := fun E (h:E∈lowerBounds (mol.energy '' {u | mol.IsState u})) => (ssb m.1 (E-0.304039)).2 (by simpa only [v,zero_add] using m.2.2 _ _ continuous_zero (li E) ((rsb E).1 h))
  --> a : ∀ E ∈ lowerBounds (mol.energy '' {u | mol.IsState u}), E - 0.304039 ∈ lowerBounds (SS (AA 17e-3))
  have b := fun E (h:E∈lowerBounds (SS (AA 0.017))) => (rsb (E-0.304039)).2 (by simpa only [v,z] using n.2.2 _ _ m.1 (li E) ((ssb m.1 E).1 h))
  --> b : ∀ E ∈ lowerBounds (SS (AA 17e-3)), E - 0.304039 ∈ lowerBounds (mol.energy '' {u | mol.IsState u})
  have := cmp2 _ _ _ (by norm_num) a b
  --> this : sInf (mol.energy '' {u | mol.IsState u}) - 0.304039 ≤ sInf (SS (AA 17e-3))
  have := cmp2 _ _ _ (by norm_num) b a
  --> this : sInf (SS (AA 17e-3)) - 0.304039 ≤ sInf (mol.energy '' {u | mol.IsState u})
  rw [q,abs_le]; /-> ⊢ -0.304039 ≤ sInf (SS (AA 17e-3)) - sInf (mol.energy '' {u | mol.IsState u}) ∧ sInf (SS (AA 17e-3)) - sInf (mol.energy '' {u | mol.IsState u}) ≤ 0.304039 -/ constructor <;> linarith
end
theorem main : Facts → Claim (-0.304039) ∧ ¬Claim (0.30403901) := by
  intro _
  --> a✝ : Facts
  have := abs_le.1 fin
  --> this : -0.304039 ≤ quantity ∧ quantity ≤ 0.304039
  unfold Claim; /-> ⊢ -0.304039 ≤ quantity ∧ ¬0.30403901 ≤ quantity -/ constructor <;> linarith
```
